# How weakly the hypertriton is bound: bounds proved in Lean

## Problem

I want a rigorous lower bound on the ground-state energy of the hypertriton less that of the deuteron. The hypertriton, made of a proton, a neutron and a Λ hyperon, is the lightest hypernucleus, and this difference is minus the energy needed to remove its Λ. In my model all forces are central. In MeV and fm, the two nucleons have the potential −66.92 exp(−0.415 r²), and the Λ has −58 exp(−r²) with each of them, which is too weak to bind it to one nucleon. The nucleons' masses are 938.92 MeV, the Λ's is 1115.68 MeV, and ħc is 197.327 MeV fm. The known value, from my own variational calculation with explicitly correlated Gaussians, is -0.1872774 MeV, and the deuteron's own energy is -2.212783 MeV. So the Λ forms a wide halo, whose size matters for the hypertriton's lifetime and for its yield in heavy-ion collisions.

## Result

The exact value is between -0.18727739126478395479542017324664751390772169236549565300106258986959 and -0.18727739126478395479542017324664751390772169236549565300106004255364. The bounds differ by 1.4e-59 of the size of the lower one. The known value quoted above is only approximate.

## The claim in Lean 4

```lean
import Mathlib

open MeasureTheory

abbrev Space := EuclideanSpace ℝ (Fin 3)

/-- The depth of the hyperon's attraction to a nucleon, in MeV. -/
noncomputable def hyperonDepth : ℝ := 58

/-- The range of that attraction, in fm. -/
noncomputable def hyperonRange : ℝ := 1

/-- The hyperon's mass, in MeV. -/
noncomputable def hyperonMass : ℝ := 1115.68

noncomputable def kinetic {N : ℕ} (mass : Fin N → ℝ) (ψ : (Fin N → Space) → ℝ)
    (x : Fin N → Space) : ℝ :=
  ∑ i, ∑ k, fderiv ℝ ψ x (Pi.single i (EuclideanSpace.single k 1)) ^ 2 / (2 * mass i)

/-- Every state of `N` moving particles with potential energy `V` has energy at least `E`. -/
def EnergyAtLeast (N : ℕ) (mass : Fin N → ℝ) (V : (Fin N → Space) → ℝ) (E : ℝ) : Prop :=
  ∀ ψ : (Fin N → Space) → ℝ, ContDiff ℝ (⊤ : ℕ∞) ψ → HasCompactSupport ψ →
    E * ∫ x, ψ x ^ 2 ≤ ∫ x, (kinetic mass ψ x + V x * ψ x ^ 2)

/-- A mass given in MeV, in the units in which energies are in MeV, lengths are in fm and ħ is 1. -/
noncomputable def massOf (restEnergy : ℝ) : ℝ := restEnergy / 197.327 ^ 2

noncomputable def nucleonForce (r : Space) : ℝ := -66.92 * Real.exp (-0.415 * ‖r‖ ^ 2)

noncomputable def hyperonForce (r : Space) : ℝ :=
  -hyperonDepth * Real.exp (-(‖r‖ / hyperonRange) ^ 2)

/-- The hypertriton's energy is at least the deuteron's plus `bound`. If the hyperon isn't bound,
the two energies are equal. -/
def Claim (bound : ℝ) : Prop :=
  ∀ E, EnergyAtLeast 2 ![massOf 938.92, massOf 938.92] (fun x => nucleonForce (x 0 - x 1)) E →
    EnergyAtLeast 3 ![massOf 938.92, massOf 938.92, massOf hyperonMass]
      (fun x => nucleonForce (x 0 - x 1) + hyperonForce (x 0 - x 2) + hyperonForce (x 1 - x 2))
      (E + bound)
```

## Numerical facts

These assertions were checked in ball arithmetic. The proof assumes them, as the proposition `Facts` about exact real numbers, with their definitions in the namespace `Numerics`. A body of `...` stands for an array in the certificate.

```python
# Facts for the hypertriton bound.  See solver/README.md for the argument.
# A Gaussian is exp(-a s0 - b s1 - c s2), where s0 is the squared distance between the nucleons,
# and s1 and s2 are the squared distances from the hyperon to them.
bits = 704

depth = real(58)
reach = real(1)
heavy = real(1115.68)
KN = 197.327 ** 2 / 938.92
KL = 197.327 ** 2 / heavy
wL = 1 / reach ** 2

def shift(e: Nat) -> Real:
    return 0.415 if e == 0 else wL

# The kinetic energy multiplies a Gaussian by sigma - velA(a, b, c) s0 - velB(a, b, c) s1 - velB(a, c, b) s2.
def sigma(a: Real, b: Real, c: Real) -> Real:
    return 6 * KN * a + 3 * (KN + KL) * (b + c)

def velA(a: Real, b: Real, c: Real) -> Real:
    return 2 * (KN * (a * (a + a + b + c)) - KL * (b * c))

def velB(a: Real, b: Real, c: Real) -> Real:
    return 2 * (KN * (b * b + a * (b - c)) + KL * (b * (b + c)))

def atom(m: Nat, x: Real, s: Real) -> Real:
    return s ** m * exp(-x * s)

def iv(x: Real) -> Real:
    return 1 / sqrt(x)

# Up to a constant, mom(m, iv(x)) is the integral of atom(m, x, r^2) over three-dimensional space.
@table(200)
def rising(m: Nat) -> Real:
    return 1 if m == 0 else (m + 0.5) * rising(m - 1)

def mom(m: Nat, u: Real) -> Real:
    return rising(m) * u ** (2 * m + 3)

# ---------------------------------------------------------------------------------------------------------------------
# 1. At most one level lies below rho, for the deuteron (y = 0) and for the hypertriton (y = 1).
# phi = sum of gw * Gaussian(gx) satisfies (H - rho) phi + 1.6 lam Gaussian(g0) >= 0 at every triangle.
def gn(y: Nat) -> Nat: ...
def gw(y: Nat, j: Nat) -> Real: ...
def gx(y: Nat, j: Nat, i: Nat) -> Real: ...
def g0(y: Nat, i: Nat) -> Real: ...
def gk(y: Nat, i: Nat) -> Nat: ...
def gr(y: Nat, i: Nat, k: Nat) -> Real: ...
def rho(y: Nat) -> Real: ...
def lam(y: Nat) -> Real: ...

gnMax = max(gn(0), gn(1))
gkMax = max(gk(0, 0), max(gk(1, 0), gk(1, 1))) + 3

def gv(y: Nat, j: Nat, i: Nat) -> Real:
    return (velA(gx(y, j, 0), gx(y, j, 1), gx(y, j, 2)) if i == 0 else
            velB(gx(y, j, 0), gx(y, j, 1), gx(y, j, 2)) if i == 1 else velB(gx(y, j, 0), gx(y, j, 2), gx(y, j, 1)))

# Gaussian j gives eight terms t, each tc times a product of one atom on each axis i.
def tm(t: Nat, i: Nat) -> Nat:
    return 1 if t == i + 1 else 0

def tx(y: Nat, j: Nat, t: Nat, i: Nat) -> Real:
    return (g0(y, i) if t == 7 else gx(y, j, i) + shift(i) if t == i + 4 else
            (1 if gx(y, j, i) == 0 else gx(y, j, i)) if t == i + 1 else gx(y, j, i))

def tc(y: Nat, j: Nat, t: Nat) -> Real:
    return gw(y, j) * (sigma(gx(y, j, 0), gx(y, j, 1), gx(y, j, 2)) - rho(y) if t == 0 else -gv(y, j, t - 1) if t < 4 else
                       -66.92 if t == 4 else -(y * depth) if t < 7 else 1.6 * lam(y))

# Each atom is replaced by a cubic spline, which lies in the convex hull of its control values gP.  gH adds the error.
def knot(y: Nat, i: Nat, k: Nat) -> Real:
    return gr(y, i, min(k - 2, gk(y, i))) ** 2

# The blossom, at c + u, c + v and c + w, of an atom's cubic Taylor polynomial about c.
def blossom(m: Nat, x: Real, c: Real, u: Real, v: Real, w: Real) -> Real:
    return exp(-x * c) * (c ** m + (m - c ** m * x) * (u + v + w) / 3 + x * (c ** m * x / 2 - m) * (u * v + v * w + w * u) / 3
                          + x ** 2 * (m / 2 - c ** m * x / 6) * (u * v * w))

def control(y: Nat, i: Nat, k: Nat, m: Nat, x: Real, c: Real) -> Real:
    return blossom(m, x, c, knot(y, i, k) - c, knot(y, i, k + 1) - c, knot(y, i, k + 2) - c)

def expRest(n: Nat, u: Real) -> Real:
    return u ** n * ((n + 1) / (factorial(n) * n) if u <= 1 else exp(u))

# The error that the interval l adds to the control value k.
def slip(y: Nat, i: Nat, k: Nat, l: Nat, m: Nat, x: Real, value: Real) -> Real:
    c = (knot(y, i, l + 2) + knot(y, i, l + 3)) / 2
    h = (knot(y, i, l + 3) - knot(y, i, l + 2)) / 2
    return exp(-x * c) * (c ** m * expRest(4, x * h) + m * h * expRest(3, x * h)) + abs(control(y, i, k, m, x, c) - value)

def beyond(m: Nat, x: Real, s: Real, value: Real) -> Real:
    return (0 if x == 0 else atom(m, x, s)) + abs(atom(m, x, s) - value)

def worst(y: Nat, i: Nat, k: Nat, m: Nat, x: Real, value: Real) -> Real:
    return max(max(max(slip(y, i, k, k, m, x, value), slip(y, i, k, k - 1, m, x, value)),
                   max(slip(y, i, k, k - 2, m, x, value), slip(y, i, k, k - 3, m, x, value))),
               beyond(m, x, gr(y, i, gk(y, i)) ** 2, value) if k == gk(y, i) + 2 else 0)

@table(2, 3, gkMax, gnMax, 8)
def gP(y: Nat, i: Nat, k: Nat, j: Nat, t: Nat) -> Real:
    return max(0, control(y, i, k, tm(t, i), tx(y, j, t, i), knot(y, i, k + 1)))

@table(2, 3, gkMax, gnMax, 8)
def gH(y: Nat, i: Nat, k: Nat, j: Nat, t: Nat) -> Real:
    return gP(y, i, k, j, t) + worst(y, i, k, tm(t, i), tx(y, j, t, i), gP(y, i, k, j, t))

@table(2, gkMax, gnMax, 8)
def gP0(y: Nat, k: Nat, j: Nat, t: Nat) -> Real:
    return (tc(y, j, t) + abs(tc(y, j, t))) * gP(y, 0, k, j, t)

@table(2, gkMax, gnMax, 8)
def gH0(y: Nat, k: Nat, j: Nat, t: Nat) -> Real:
    return abs(tc(y, j, t)) * gH(y, 0, k, j, t)

def corner(y: Nat, k0: Nat, k1: Nat, k2: Nat) -> Real:
    return sum(gP0(y, k0, j, t) * gP(y, 1, k1, j, t) * gP(y, 2, k2, j, t)
               - gH0(y, k0, j, t) * gH(y, 1, k1, j, t) * gH(y, 2, k2, j, t) for j in range(gn(y)) for t in range(8))

# This is 1 if no triangle has sides next to these grid points, because side i0 is too long.
def far(y: Nat, i0: Nat, k0: Nat, i1: Nat, k1: Nat, i2: Nat, k2: Nat) -> Nat:
    return 1 if k1 < gk(y, i1) and k2 < gk(y, i2) and gr(y, i1, k1 + 1) + gr(y, i2, k2 + 1) < gr(y, i0, k0 - 3) else 0

assert (0 < heavy and 0 < reach and 0 <= lam(0) and 0 <= lam(1) and 0 < g0(0, 0) and 0 < g0(1, 0) and 0 < g0(1, 1)
        and g0(0, 1) == 0 and g0(0, 2) == 0 and g0(1, 2) == g0(1, 1) and lam(0) <= KN * g0(0, 0)
        and 4 * lam(1) * g0(1, 1) <= velB(g0(1, 0), g0(1, 1), g0(1, 1))
        and 4 * lam(1) * (2 * g0(1, 0) + g0(1, 1)) <= 2 * velA(g0(1, 0), g0(1, 1), g0(1, 1)) + velB(g0(1, 0), g0(1, 1), g0(1, 1))
        and all(gx(0, j, 1) == 0 and gx(0, j, 2) == 0 for j in range(gn(0))))

assert all(sum(gw(y, j) for j in range(gn(y))) == 1
           and all(0 <= gw(y, j) for j in range(gn(y)))
           and all(2 * sum(gw(y, j) * gx(y, j, i) for j in range(gn(y))) <= g0(y, i) for i in range(3))
           and all(0 <= gx(y, j, i) and (gx(y, j, i) != 0 or gv(y, j, i) == 0) for j in range(gn(y)) for i in range(3))
           and all(gr(y, i, 0) == 0 and all(gr(y, i, k) < gr(y, i, k + 1) for k in range(gk(y, i))) for i in range(3))
           and all((tx(y, j, t, i) == 0 and tm(t, i) == 0) or 1 <= tx(y, j, t, i) * gr(y, i, gk(y, i)) ** 2
                   for i in range(3) for j in range(gn(y)) for t in range(8))
           and all(far(y, 0, k0, 1, k1, 2, k2) == 1 or far(y, 1, k1, 0, k0, 2, k2) == 1 or far(y, 2, k2, 0, k0, 1, k1) == 1
                   or 0 <= corner(y, k0, k1, k2)
                   for k0 in range(gk(y, 0) + 3) for k1 in range(gk(y, 1) + 3) for k2 in range(gk(y, 2) + 3))
           for y in range(2))

# ---------------------------------------------------------------------------------------------------------------------
# 2. The deuteron's energy is within d2 of E2, by Temple's inequality.
def dn() -> Nat: ...
def dx(p: Nat) -> Real: ...
def dw(p: Nat, k: Nat) -> Real: ...

E2 = -2.212783206012967022680683602159957383742651394026630344227734989245832546
d2 = 0.00000000000000000000000000000000000000000000000000000000000000000006278

@table(dn())
def dc(p: Nat) -> Real:
    return sum(dw(p, k) for k in range(6))

def am(t: Nat) -> Nat:
    return 1 if t == 1 else 0

def dX(t: Nat, p: Nat) -> Real:
    return dx(p) + 0.415 if t == 2 else dx(p)

@table(3, dn())
def dR(t: Nat, p: Nat) -> Real:
    return dc(p) * (6 * KN * dx(p) - E2 if t == 0 else -(4 * KN * dx(p) ** 2) if t == 1 else -66.92)

dNorm = show(sum(dc(p) * sum(dc(q) * mom(0, iv(dx(p) + dx(q))) for q in range(dn())) for p in range(dn())))
dMean = show(sum(dc(p) * sum(dR(u, q) * mom(am(u), iv(dx(p) + dX(u, q))) for u in range(3) for q in range(dn())) for p in range(dn())))
dVar = show(sum(dR(t, p) * sum(dR(u, q) * mom(am(t) + am(u), iv(dX(t, p) + dX(u, q))) for u in range(3) for q in range(dn()))
                for t in range(3) for p in range(dn())))

assert (all(0 < dx(p) for p in range(dn())) and 0 < d2 and d2 < rho(0) - E2
        and dVar + (rho(0) - E2) * abs(dMean) < d2 * (rho(0) - E2) * dNorm and abs(dMean) < d2 * dNorm)

# ---------------------------------------------------------------------------------------------------------------------
# 3. A cubature rule.  In each distance, a function is projected onto the Gaussians base(k), with the overlaps taken by
# a Gauss rule.  The Gaussians' product is then integrated exactly.  The error is quadratic in that of the projection.
def nk() -> Nat: ...
def base(k: Nat) -> Real: ...
def ns() -> Nat: ...
def pointPart(i: Nat, k: Nat) -> Real: ...
def weightPart(i: Nat, k: Nat) -> Real: ...
def whitePart(j: Nat, k: Nat, l: Nat) -> Real: ...

@table(ns())
def pt(i: Nat) -> Real:
    return sum(pointPart(i, k) for k in range(7))

@table(ns())
def pw(i: Nat) -> Real:
    return sum(weightPart(i, k) for k in range(7))

# The rows of white are nearly orthonormal combinations of the Gaussians.  It is lower triangular.
@table(nk(), nk())
def white(j: Nat, k: Nat) -> Real:
    return sum(whitePart(j, k, l) for l in range(9)) if k <= j else 0

@table(nk(), nk())
def lap2(k: Nat, l: Nat) -> Real:
    return mom(0, iv(base(k) + base(l)))

@table(nk(), nk())
def whiteLap(j: Nat, k: Nat) -> Real:
    return sum(white(j, l) * lap2(k, l) for l in range(nk()))

@table(nk(), nk())
def inverse(k: Nat, l: Nat) -> Real:
    return sum(white(j, k) * white(j, l) for j in range(nk()))

# The exponents are divided into cells.  On each, Taylor's theorem bounds three functions of an atom's exponent.
def cells() -> Nat: ...
def firstEdge() -> Real: ...
def growth() -> Real: ...
def degree() -> Nat: ...

@table(cells() + 2)
def edge(J: Nat) -> Real:
    return firstEdge() * growth() ** J

def search(steps: Nat, J: Nat, x: Real) -> Nat:
    return J if steps == 0 else search(steps - 1, J + 2 ** (steps - 1) if J + 2 ** (steps - 1) < cells() and edge(J + 2 ** (steps - 1)) <= x else J, x)

def cell(x: Real) -> Nat:
    return search(11, 0, x)

def centre(J: Nat) -> Real:
    return (edge(J) + edge(J + 1)) / 2

@table(cells(), 2 * degree() + 1)
def step(J: Nat, n: Nat) -> Real:
    return ((edge(J + 1) - edge(J)) / 2) ** n / factorial(n)

# (a) The error of the Gauss rule.
def rule(n: Nat, x: Real) -> Real:
    return sum(pw(i) * atom(n, x, pt(i)) for i in range(ns()))

@table(cells(), ns())
def damped(J: Nat, i: Nat) -> Real:
    return pw(i) * exp(-centre(J) * pt(i))

@table(cells(), 2 * degree() + 2)
def ruleAt(J: Nat, n: Nat) -> Real:
    return abs(sum(pt(i) ** n * damped(J, i) for i in range(ns())) - mom(n, iv(centre(J))))

@table(3, cells())
def ruleError(m: Nat, J: Nat) -> Real:
    return (sum(ruleAt(J, m + n) * step(J, n) for n in range(2 * degree()))
            + (rule(m + 2 * degree(), edge(J)) + mom(m + 2 * degree(), iv(edge(J)))) * step(J, 2 * degree()))

# (b) The distance from the atom to the span of the Gaussians.
@table(cells(), nk())
def ivAt(J: Nat, k: Nat) -> Real:
    return iv(centre(J) + base(k))

@table(cells(), degree() + 2, nk())
def momAt(J: Nat, n: Nat, k: Nat) -> Real:
    return mom(n, ivAt(J, k))

@table(cells(), degree() + 2, nk())
def whiteAt(J: Nat, n: Nat, j: Nat) -> Real:
    return sum(white(j, k) * momAt(J, n, k) for k in range(j + 1))

@table(cells(), degree() + 2)
def distanceAt(J: Nat, n: Nat) -> Real:
    return sqrt(mom(n + n, iv(centre(J) + centre(J))) - sum(whiteAt(J, n, j) * whiteAt(J, n, j) for j in range(nk())))

def length(n: Nat, J: Nat) -> Real:
    return sqrt(mom(n + n, iv(edge(J) + edge(J))))

@table(3, cells())
def distance(m: Nat, J: Nat) -> Real:
    return sum(distanceAt(J, m + n) * step(J, n) for n in range(degree())) + length(m + degree(), J) * step(J, degree())

# (c) The sum of the absolute values of its projection's coefficients, weighted by shape.
def outline(J: Nat) -> Real: ...

def shape(J: Nat) -> Real:
    return abs(outline(J))

@table(nk())
def heft(k: Nat) -> Real:
    return shape(cell(base(k)))

@table(cells(), degree() + 2)
def spreadAt(J: Nat, n: Nat) -> Real:
    return sum(heft(k) * abs(sum(white(k + j, k) * whiteAt(J, n, k + j) for j in range(nk() - k))) for k in range(nk()))

spreadMax = sum(heft(k) * sqrt(sum(white(j, k) ** 2 for j in range(nk()))) for k in range(nk()))

@table(3, cells())
def spread(m: Nat, J: Nat) -> Real:
    return sum(spreadAt(J, m + n) * step(J, n) for n in range(degree())) + spreadMax * length(m + degree(), J) * step(J, degree())

# The integrands' exponents are in the cells from low to low + used.
def low() -> Nat: ...
def used() -> Nat: ...
def balance() -> Real: ...

@table(cells(), nk())
def sumCell(J: Nat, k: Nat) -> Nat:
    return min(cell(edge(J) + base(k)), cells() - 2)

def miss(m: Nat, J: Nat, k: Nat) -> Real:
    return max(ruleError(m, sumCell(J, k)), ruleError(m, sumCell(J, k) + 1))

@table(nk())
def column(l: Nat) -> Real:
    return sum(heft(k) * abs(inverse(k, l)) for k in range(nk()))

# The overlap of one atom's projection error with another atom is at most own * test.
@table(3, cells())
def own(m: Nat, J: Nat) -> Real:
    return distance(m, J) + sum(miss(m, J, k) / heft(k) for k in range(nk())) / balance()

@table(2, cells())
def test(m: Nat, J: Nat) -> Real:
    return distance(m, J) + balance() * spread(m, J)

# Integrating out atoms in the cells J and L leaves atoms with the exponent series(b, c).
def series(b: Real, c: Real) -> Real:
    return b * c / (b + c)

def seriesCell(J: Nat, L: Nat) -> Nat:
    return cell(series(edge(J), edge(L)))

def test2(m: Nat, U: Nat) -> Real:
    return max(test(m, U), test(m, U + 1))

@table(2, low() + used(), low() + used())
def across(m: Nat, J: Nat, L: Nat) -> Real:
    return iv(edge(J) + edge(L)) ** 3 * (test2(0, seriesCell(J, L)) if m == 0 else 1.5 / (edge(J) + edge(L)) * test2(0, seriesCell(J, L))
                                         + (edge(L + 1) / (edge(J) + edge(L))) ** 2 * test2(1, seriesCell(J, L)))

def largest(m: Nat, J: Nat, n: Nat) -> Real:
    return 0 if n == 0 else max(largest(m, J, n - 1), across(m, J, low() + n - 1) / shape(low() + n - 1))

def largest2(n: Nat) -> Real:
    return 0 if n == 0 else max(largest2(n - 1), largest(0, low() + n - 1, used()) / shape(low() + n - 1))

tiny = show(1.000001 * largest2(used()))

@table(3, low() + used())
def side(m: Nat, J: Nat) -> Real:
    return shape(J) if m == 0 else 1.000001 * largest(1, J, used()) / tiny if m == 1 else 0

# The cubature's error on three atoms is at most tiny times the sum, over which atom has role 0, of the product of the costs.
@table(2, 3, low() + used())
def cost(role: Nat, m: Nat, J: Nat) -> Real:
    return own(m, J) if role == 0 else max(side(m, J), spread(m, J) + sum(column(l) * miss(m, J, l) for l in range(nk())))

# This is 1 if x is in its cell, and that is one of those used.
def covered(x: Real) -> Nat:
    J = cell(x)
    return 1 if low() <= J and J < low() + used() and edge(J) <= x and x <= edge(J + 1) else 0

assert (0 < firstEdge() and 0 < growth() and 0 < balance() and 0 <= tiny
        and all(0 <= pt(i) and 0 <= pw(i) for i in range(ns()))
        and all(covered(base(k)) == 1 and 0 < heft(k) for k in range(nk()))
        and psd(nk(), lambda i, j: (1 if i == j else 0) - sum(white(i, k) * whiteLap(j, k) for k in range(nk())))
        and all(edge(sumCell(low() + J, k)) <= edge(low() + J) + base(k) and edge(low() + J + 1) + base(k) <= edge(sumCell(low() + J, k) + 2)
                for J in range(used()) for k in range(nk()))
        and all(edge(seriesCell(low() + J, low() + L)) <= series(edge(low() + J), edge(low() + L))
                and series(edge(low() + J + 1), edge(low() + L + 1)) <= edge(seriesCell(low() + J, low() + L) + 2)
                and all(across(m, low() + J, low() + L) <= tiny * side(m, low() + J) * shape(low() + L) for m in range(2))
                for J in range(used()) for L in range(used())))

# ---------------------------------------------------------------------------------------------------------------------
# 4. The hypertriton's trial function is the sum of coef(q, r, p) * Gaussian(node(0, p), node(1, q), node(1, r)).
def nn(e: Nat) -> Nat: ...
def node(e: Nat, p: Nat) -> Real: ...

na = nn(0)
nb = nn(1)
nm = max(na, nb)

# It is stored in an orthonormal basis, as integers of varying length times powers of two.  Any coefficients would be sound.
def modeParts() -> Nat: ...
def modePart(e: Nat, i: Nat, p: Nat, k: Nat) -> Real: ...
def modeSize(e: Nat, i: Nat) -> Nat: ...
def places(k: Nat) -> Nat: ...
def byte(k: Nat) -> Nat: ...
def byteCount(k: Nat) -> Nat: ...

@table(2, nm, nm)
def mode(e: Nat, p: Nat, i: Nat) -> Real:
    return sum(modePart(e, i, p, k) for k in range(modeParts()))

@table(nb * (nb + 1) // 2 * na)
def offset(k: Nat) -> Nat:
    return 0 if k == 0 else offset(k - 1) + byteCount(k - 1)

def integer(k: Nat) -> Real:
    return sum((real(byte(offset(k) + l)) - 128) * real(256) ** l for l in range(byteCount(k)))

@table(nb, nb, na)
def core(j: Nat, k: Nat, i: Nat) -> Real:
    return (integer((j * (j + 1) // 2 + k) * na + i) * 0.5 ** max(places(0), (modeSize(0, i) + modeSize(1, j) + modeSize(1, k)) // 4 - places(1))
            if k <= j else 0)

@table(na, nb, nb)
def core1(p: Nat, j: Nat, k: Nat) -> Real:
    return sum(mode(0, p, i) * core(j, k, i) for i in range(na)) if k <= j else 0

@table(na, nb, nb)
def core2(p: Nat, q: Nat, k: Nat) -> Real:
    return sum(mode(1, q, j) * core1(p, max(j, k), min(j, k)) for j in range(nb))

@table(na, nb, nb)
def core3(p: Nat, q: Nat, r: Nat) -> Real:
    return sum(mode(1, r, k) * core2(p, q, k) for k in range(nb)) if r <= q else 0

@table(nb, nb, na)
def cA(q: Nat, r: Nat, p: Nat) -> Real:
    return core3(p, q, r)

def coef(q: Nat, r: Nat, p: Nat) -> Real:
    return cA(max(q, r), min(q, r), p)

E3 = -2.40006059727775097747610377540660489765037308639212599722879503211534684401

# H multiplies a node's Gaussian by 1 (t = 0), by s (t = 1) or by the potential's Gaussian (t = 2).
def ax(e: Nat, t: Nat, p: Nat) -> Real:
    return node(e, p) + shift(e) if t == 2 else node(e, p)

# The cost of a product of two atoms is at most the product of their shares.
def pairCost(role: Nat, e: Nat, t: Nat, p: Nat, u: Nat, q: Nat) -> Real:
    return cost(role, am(t) + am(u), cell(ax(e, t, p) + ax(e, u, q)))

def guide(role: Nat, e: Nat, t: Nat, p: Nat) -> Real: ...

def excess(role: Nat, e: Nat, t: Nat, p: Nat, n: Nat) -> Real:
    return 0 if n == 0 else max(excess(role, e, t, p, n - 1), pairCost(role, e, t, p, (n - 1) % 3, (n - 1) // 3) / guide(role, e, (n - 1) % 3, (n - 1) // 3))

@table(2, 2, 3, nm)
def share(role: Nat, e: Nat, t: Nat, p: Nat) -> Real:
    return sqrt(1.000001 * guide(role, e, t, p) * excess(role, e, t, p, 3 * nn(e)))

assert all(covered(ax(e, t, p) + ax(e, u, q)) == 1 and all(pairCost(role, e, t, p, u, q) <= share(role, e, t, p) * share(role, e, u, q) for role in range(2))
           for e in range(2) for p in range(nn(e)) for q in range(nn(e)) for t in range(3) for u in range(3))

# The sums of |coefficient| * shares, for psi and for (H - E3) psi, when the three distances have the roles x, y and z.
def massPsi(x: Nat, y: Nat, z: Nat) -> Real:
    return sum(abs(coef(q, r, p)) * (share(x, 0, 0, p) * share(y, 1, 0, q) * share(z, 1, 0, r)) for q in range(nb) for r in range(nb) for p in range(na))

def massRes(x: Nat, y: Nat, z: Nat) -> Real:
    return sum(abs(coef(q, r, p)) * (
        (abs(sigma(node(0, p), node(1, q), node(1, r)) - E3) * share(x, 0, 0, p) + abs(velA(node(0, p), node(1, q), node(1, r))) * share(x, 0, 1, p)
         + 66.92 * share(x, 0, 2, p)) * share(y, 1, 0, q) * share(z, 1, 0, r) + share(x, 0, 0, p) * (
            (abs(velB(node(0, p), node(1, q), node(1, r))) * share(y, 1, 1, q) + abs(depth) * share(y, 1, 2, q)) * share(z, 1, 0, r)
            + (abs(velB(node(0, p), node(1, r), node(1, q))) * share(z, 1, 1, r) + abs(depth) * share(z, 1, 2, r)) * share(y, 1, 0, q)))
        for q in range(nb) for r in range(nb) for p in range(na))

def massBoth(f: Nat, x: Nat, y: Nat, z: Nat) -> Real:
    return massPsi(x, y, z) if f == 0 else massRes(x, y, z)

@table(2, 3)
def mass(f: Nat, k: Nat) -> Real:
    return show(massBoth(f, 0, 1, 1) if k == 0 else massBoth(f, 1, 0, 1) if k == 1 else massBoth(f, 1, 1, 0))

# The cubature's error on the product of two functions, each of which is psi (0) or (H - E3) psi (1).
def slack(f: Nat, g: Nat) -> Real:
    return show(tiny * (mass(f, 0) * mass(g, 0) + mass(f, 1) * mass(g, 1) + mass(f, 2) * mass(g, 2)))

# ---------------------------------------------------------------------------------------------------------------------
# 5. The cubature itself.  Its weights are symmetric in the three points, so the tables hold only decreasing indices.
@table(ns(), nk())
def sample(i: Nat, l: Nat) -> Real:
    return pw(i) * exp(-base(l) * pt(i))

@table(ns(), nk())
def lift(i: Nat, k: Nat) -> Real:
    return sum(inverse(k, l) * sample(i, l) for l in range(nk()))

@table(nk(), nk(), nk())
def cube0(u: Nat, v: Nat, k: Nat) -> Real:
    return iv(base(k) * (base(u) + base(v)) + base(u) * base(v)) ** 3 if v <= u else 0

@table(nk(), nk(), ns())
def cube1(u: Nat, v: Nat, i: Nat) -> Real:
    return sum(lift(i, k) * cube0(u, v, k) for k in range(nk())) if v <= u else 0

@table(nk(), ns(), ns())
def cube2(v: Nat, i: Nat, j: Nat) -> Real:
    return sum(lift(j, u) * cube1(max(u, v), min(u, v), i) for u in range(nk())) if j <= i else 0

@table(ns(), ns(), ns())
def cube3(i: Nat, j: Nat, l: Nat) -> Real:
    return sum(lift(l, v) * cube2(v, i, j) for v in range(nk())) if j <= i and l <= j else 0

def cube(i: Nat, j: Nat, l: Nat) -> Real:
    return cube3(i, j, l) if j <= i else cube3(j, i, l) if l <= i else cube3(j, l, i)

@table(ns(), 3, na)
def eA(i: Nat, t: Nat, p: Nat) -> Real:
    return exp(-node(0, p) * pt(i)) * (1 if t == 0 else 2 * KN * node(0, p) if t == 1 else
                                       KN * node(0, p) * (6 - 4 * node(0, p) * pt(i)) - 66.92 * exp(-0.415 * pt(i)) - E3)

@table(ns(), nb)
def eB(j: Nat, q: Nat) -> Real:
    return exp(-node(1, q) * pt(j))

@table(ns())
def well(j: Nat) -> Real:
    return -depth * exp(-wL * pt(j))

# With the nucleons at squared distance s: the coefficients of psi (t = 0), and of 1 and s1 in half of (H - E3) psi.
def mix(t: Nat, s: Real, b: Real, c: Real, f0: Real, f1: Real, f2: Real) -> Real:
    return (f0 if t == 0 else (f2 + (3 * (KN + KL) * (b + c) + 2 * KL * b * c * s) * f0 - (b + c) * s * f1) / 2 if t == 1 else
            (c - b) * f1 - 2 * b * (KN * b + KL * (b + c)) * f0)

def claimPart(i: Nat, o: Nat, k: Nat) -> Real: ...

def claimed(i: Nat, o: Nat) -> Real:
    return sum(claimPart(i, o, k) for k in range(6))

# By how much the three sums over one plane of points differ from their claimed values.  The norm needn't be precise.
def lenient() -> Real: ...

def mismatch(i: Nat) -> Real:
    @table(nb, nb, 3)
    def line(q: Nat, r: Nat, t: Nat) -> Real:
        return sum(eA(i, t, p) * cA(q, r, p) for p in range(na)) if r <= q else 0
    @table(3, nb, nb)
    def plane(t: Nat, r: Nat, q: Nat) -> Real:
        return mix(t, pt(i), node(1, q), node(1, r), line(max(q, r), min(q, r), 0), line(max(q, r), min(q, r), 1), line(max(q, r), min(q, r), 2))
    @table(ns(), nb)
    def psi1(j: Nat, r: Nat) -> Real:
        return sum(eB(j, q) * plane(0, r, q) for q in range(nb))
    @table(ns(), nb)
    def res1(j: Nat, r: Nat) -> Real:
        return sum(eB(j, q) * plane(1, r, q) for q in range(nb)) + pt(j) * sum(eB(j, q) * plane(2, r, q) for q in range(nb))
    @table(ns(), ns())
    def psi2(j: Nat, l: Nat) -> Real:
        return 0 if j < l else sum(eB(l, r) * psi1(j, r) for r in range(nb))
    @table(2, ns(), ns())
    def value(f: Nat, j: Nat, l: Nat) -> Real:
        return (0 if j < l else psi2(j, l) if f == 0 else
                sum(eB(l, r) * res1(j, r) for r in range(nb)) + sum(eB(j, r) * res1(l, r) for r in range(nb)) + (well(j) + well(l)) * psi2(j, l))
    def total(f: Nat, g: Nat) -> Real:
        return sum(2 * sum(cube(i, j, l) * (value(f, j, l) * value(g, j, l)) for l in range(j))
                   + cube(i, j, j) * (value(f, j, j) * value(g, j, j)) for j in range(ns()))
    return max(abs(total(0, 0) - claimed(i, 0)) / lenient(), max(abs(total(0, 1) - claimed(i, 1)), abs(total(1, 1) - claimed(i, 2))))

drift = show(sum(show(mismatch(i)) for i in range(ns())))

# Bounds on |psi|^2, on |<psi, (H - E3) psi>| and on |(H - E3) psi|^2.
norm = show(sum(claimed(i, 0) for i in range(ns())) - lenient() * drift - slack(0, 0))
mean = show(abs(sum(claimed(i, 1) for i in range(ns()))) + drift + slack(0, 1))
variance = show(sum(claimed(i, 2) for i in range(ns())) + drift + slack(1, 1))

# ---------------------------------------------------------------------------------------------------------------------
# 6. Temple's inequality and the variational principle.
below = 0.000000000000000000000000000000000000000000000000000000000002547
above = 0.0000000000000000000000000000000000000000000000000000000000000003158
lower = -0.18727739126478395479542017324664751390772169236549565300106258986959
upper = -0.18727739126478395479542017324664751390772169236549565300106004255364

assert (0 < lenient() and 0 < below and below < rho(1) - E3 and variance + (rho(1) - E3) * mean < below * (rho(1) - E3) * norm
        and 0 < above and mean < above * norm
        and lower <= (E3 - below) - (E2 + d2) and (E3 + above) - (E2 - d2) <= upper)
```

The certificate's arrays, by value or by size: nk = 240; base: 240; ns = 254; pointPart: 254 × 7; weightPart: 254 × 7; whitePart: 240 × 240 × 9; cells = 772; firstEdge = 1.0357487719209695e-05; growth = 1.02; low = 39; used = 691; degree = 22; outline: 772; guide: 2 × 2 × 3 × 183; balance = 1.6137830125878565e-42; nn = [164, 183]; node: 2 × 183; modeParts = 4; modePart: 2 × 183 × 183 × 4; modeSize: 2 × 183; places = [108, 301]; byte: 2490298; byteCount: 2761104; claimPart: 254 × 3 × 6; lenient = 9.723623051335374e+60; dn = 165; dx: 165; dw: 165 × 6; gn = [9, 145]; gw: 2 × 145; gx: 2 × 145 × 3; g0 = [[0.4, 0.0, 0.0], [0.46525385773370526, 0.5350507834633358, 0.5350507834633358]]; gk = [[105, 1, 1], [71, 93, 93]]; gr: 2 × 3 × 106; rho = [-0.24863403780447207, -2.3037792431031416]; lam = [16.588380688900045, 29.768128176233212].

The calls to `show` printed:

```text
[1.000000000000000000000000 +/- 3e-30]
[5.153377169020134607123400e-74 +/- 3.59e-99]
[1.231309596991968671842408e-67 +/- 3.40e-92]
[4.408335883789629521963347e-40 +/- 3.72e-65]
[5.607287116990064075129042e-11 +/- 3.02e-36]
[2.212711191048146180685577e-11 +/- 4.38e-36]
[2.212711191048146180685577e-11 +/- 4.38e-36]
[5.478575476487830135916757e-7 +/- 4.55e-32]
[6.096363565296105675146514e-7 +/- 4.90e-32]
[6.096363565296105675146514e-7 +/- 4.90e-32]
[7.926410970046541986583521e-80 +/- 7.93e-80]
[3.799266890866047968729817e-79 +/- 3.80e-79]
[4.695668751049382495566829e-79 +/- 4.70e-79]
[4.847061992429870485161164e-79 +/- 8.64e-80]
[1.837312492899563885606181e-79 +/- 1.84e-79]
[2.538350660379454339260390e-79 +/- 2.54e-79]
[7.556088749397411563798617e-79 +/- 7.56e-79]
[4.641898776785964260570772e-79 +/- 1.53e-79]
[2.979534736745023488292857e-79 +/- 2.98e-79]
[4.709124096747061550612100e-79 +/- 3.55e-79]
…
[4.319406777258463977939521e-91 +/- 4.23e-116]
[8.155827565061829094023082e-92 +/- 4.41e-117]
[2.136299685631234797375786e-91 +/- 2.07e-116]
[2.747178445448774477600998e-91 +/- 3.43e-117]
[2.542108863167613049907387e-91 +/- 4.76e-116]
[2.198966424186542808404639e-91 +/- 3.08e-116]
[2.114353703988961276074925e-91 +/- 3.98e-116]
[1.212202024883910090777377e-92 +/- 1.34e-117]
[8.013566186050565372423862e-92 +/- 1.93e-117]
[5.230154298664274886903671e-92 +/- 4.79e-117]
[2.237043570463729192400044e-91 +/- 2.93e-117]
[1.311279624673045368298611e-91 +/- 4.91e-116]
[8.143607095041444918806116e-92 +/- 7.31e-118]
[2.494609316388017220450932e-76 +/- 2.81e-77]
[1.817726625317918138334786e-60 +/- 9.43e-86]
[3262201809.535939829668192 +/- 3.49e-16]
[2.543562611948776623045216e-56 +/- 2.43e-82]
[2.543562612276485404614914e-56 +/- 2.81e-77]
[4.599925982978676634789229e-52 +/- 2.62e-77]
[7.953850163310750328314292e-52 +/- 2.84e-77]
```

## Proof

Comments that start with `-->` or `/->` are Lean's own output: what is new in the first goal and its hypotheses before the next tactic, apart from very long entries. In them, … is a subterm that hasn't changed since that goal or hypothesis was last shown.

```lean
/-! # Part A. Quadratic forms of Schrödinger operators on a finite-dimensional space -/
noncomputable section
open Real Filter Topology
open scoped ContDiff
namespace Hyp

variable {E F : Type} [NormedAddCommGroup E] [NormedSpace ℝ E] [FiniteDimensional ℝ E]
  [MeasureSpace E] [BorelSpace E] [(volume : Measure E).IsAddHaarMeasure]
  [NormedAddCommGroup F] [NormedSpace ℝ F] [FiniteDimensional ℝ F]
  [MeasureSpace F] [BorelSpace F] [(volume : Measure F).IsAddHaarMeasure]
  {ι : Type} [Fintype ι]

instance haarProd : (volume : Measure (E × F)).IsAddHaarMeasure :=
  Measure.prod.instIsAddHaarMeasure _ _

lemma haar_equiv (L : E ≃L[ℝ] F) : ∃ c : ℝ, 0 < c ∧ (∀ f : F → ℝ, ∫ x, f (L x) = c * ∫ y, f y) ∧
    ∀ f : F → ℝ, Integrable f → Integrable fun x => f (L x) := by
  have : ((volume : Measure E).map L).IsAddHaarMeasure := L.isAddHaarMeasure_map _
  have h := Measure.isAddLeftInvariant_eq_smul ((volume : Measure E).map L) volume
  --> h : Measure.map (⇑L) volume = (Measure.map (⇑L) volume).addHaarScalarFactor volume • volume
  have hp := Measure.addHaarScalarFactor_pos_of_isAddHaarMeasure ((volume : Measure E).map L) volume
  --> hp : 0 < (Measure.map (⇑L) volume).addHaarScalarFactor volume
  generalize ((volume : Measure E).map L).addHaarScalarFactor volume = c at h hp
  --> c : NNReal;  h : Measure.map (⇑L) volume = c • volume;  hp : 0 < c
  have he : MeasurableEmbedding L := L.toHomeomorph.measurableEmbedding
  refine ⟨c, hp, fun f => ?_, fun f hf => ?_⟩
  --> f : F → ℝ  ⊢ ∫ (x : E), f (L x) = ↑c * ∫ (y : F), f y
  · rw [← he.integral_map, h, integral_smul_nnreal_measure]; /-> ⊢ c • ∫ (x : F), f x = ↑c * ∫ (y : F), f y -/ rfl
  --> f : F → ℝ;  hf : Integrable f volume
  · exact he.integrable_map_iff.1 (h ▸ hf.smul_measure_nnreal)

/-- The form with kinetic symbol `q` and potential `V` is at least `e` on test functions. -/
def Bnd (q : (E →L[ℝ] ℝ) → ℝ) (V : E → ℝ) (e : ℝ) : Prop :=
  ∀ ψ : E → ℝ, ContDiff ℝ ∞ ψ → HasCompactSupport ψ →
    e * ∫ x, ψ x ^ 2 ≤ ∫ x, (q (fderiv ℝ ψ x) + V x * ψ x ^ 2)

lemma Bnd.push (L : E ≃L[ℝ] F) {q q' V V' e} (hq : ∀ l : F →L[ℝ] ℝ, q l = q' (l.comp (L : E →L[ℝ] F)))
    (hV : ∀ x, V (L x) = V' x) (h : Bnd q' V' e) : Bnd q V e := by
  intro ψ h1 h2
  --> ψ : F → ℝ;  h1 : ContDiff ℝ ∞ ψ;  h2 : HasCompactSupport ψ
  --> ⊢ e * ∫ (x : F), ψ x ^ 2 ≤ ∫ (x : F), q (fderiv ℝ ψ x) + V x * ψ x ^ 2
  obtain ⟨c, hc, hi, -⟩ := haar_equiv L
  --> c : ℝ;  hc : 0 < c;  hi : ∀ (f : F → ℝ), ∫ (x : E), f (L x) = c * ∫ (y : F), f y
  have := h (ψ ∘ L) (h1.comp L.contDiff) (h2.comp_homeomorph L.toHomeomorph)
  --> this : e * ∫ (x : E), (ψ ∘ ⇑L) x ^ 2 ≤ ∫ (x : E), q' (fderiv ℝ (ψ ∘ ⇑L) x) + V' x * (ψ ∘ ⇑L) x ^ 2
  simp only [L.comp_right_fderiv, ← hq, ← hV, Function.comp_apply] at this
  --> this : e * ∫ (x : E), ψ (L x) ^ 2 ≤ ∫ (x : E), q (fderiv ℝ ψ (L x)) + V (L x) * ψ (L x) ^ 2
  rw [hi (fun y => ψ y ^ 2), hi (fun y => q (fderiv ℝ ψ y) + V y * ψ y ^ 2)] at this
  --> this : e * (c * ∫ (y : F), ψ y ^ 2) ≤ c * ∫ (y : F), q (fderiv ℝ ψ y) + V y * ψ y ^ 2
  exact le_of_mul_le_mul_left (by linarith) hc

lemma Bnd.transfer (L : E ≃L[ℝ] F) {q q' V V' e} (hq : ∀ l : F →L[ℝ] ℝ, q l = q' (l.comp (L : E →L[ℝ] F)))
    (hV : ∀ x, V (L x) = V' x) : Bnd q V e ↔ Bnd q' V' e := by
  refine ⟨Bnd.push L.symm (fun l => ?_) (fun x => ?_), Bnd.push L hq hV⟩
  --> l : E →L[ℝ] ℝ  ⊢ q' l = q (l ∘SL ↑L.symm)
  · rw [hq]; congr 1; ext x; /-> x : E  ⊢ l x = ((l ∘SL ↑L.symm) ∘SL ↑L) x -/ simp
  --> x : F  ⊢ V' (L.symm x) = V x
  · rw [← hV]; /-> ⊢ V (L (L.symm x)) = V x -/ simp

def kq (k : ι → ℝ) (d : ι → E) (l : E →L[ℝ] ℝ) : ℝ := ∑ i, k i * l (d i) ^ 2

@[fun_prop] lemma kq_cont (k : ι → ℝ) (d : ι → E) : Continuous (kq k d) := by unfold kq; /-> ⊢ Continuous fun l => ∑ i, k i * l (d i) ^ 2 -/ fun_prop
@[simp] lemma kq_zero (k : ι → ℝ) (d : ι → E) : kq k d 0 = 0 := by simp [kq]
lemma kq_smul (k : ι → ℝ) (d : ι → E) (c : ℝ) (l) : kq k d (c • l) = c ^ 2 * kq k d l := by
  simp only [kq, Finset.mul_sum]; refine Finset.sum_congr rfl fun i _ => ?_; simp; /-> i : ι;  x✝ : i ∈ Finset.univ  ⊢ k i * (c * l (d i)) ^ 2 = c ^ 2 * (k i * l (d i) ^ 2) -/ ring
lemma kq_nonneg {k : ι → ℝ} (hk : ∀ i, 0 ≤ k i) (d : ι → E) (l) : 0 ≤ kq k d l :=
  Finset.sum_nonneg fun i _ => mul_nonneg (hk i) (sq_nonneg _)

/-- A continuous function that vanishes with a test function and its gradient is integrable. -/
lemma int_test {ψ g : E → ℝ} (h : HasCompactSupport ψ) (hg : Continuous g)
    (h0 : ∀ x, ψ x = 0 → fderiv ℝ ψ x = 0 → g x = 0) : Integrable g :=
  hg.integrable_of_hasCompactSupport <| HasCompactSupport.intro h fun x hx =>
    h0 x (image_eq_zero_of_notMem_tsupport hx) (fderiv_of_notMem_tsupport ℝ hx)

lemma exists_bump : ∃ η : E → ℝ, ContDiff ℝ ∞ η ∧ HasCompactSupport η ∧ η 0 = 1 ∧ ∀ x, |η x| ≤ 1 := by
  let b : ContDiffBump (0 : E) := ⟨1, 2, one_pos, one_lt_two⟩
  exact ⟨b, b.contDiff, b.hasCompactSupport, b.one_of_mem_closedBall (by simp [b]),
    fun x => by rw [abs_of_nonneg b.nonneg]; /-> x : E  ⊢ ↑b x ≤ 1 -/ exact b.le_one⟩

lemma free_le {k : ι → ℝ} {d : ι → E} {c e : ℝ} (h : Bnd (fun l => c * kq k d l) (fun _ => 0) e) : e ≤ 0 := by
  obtain ⟨η, h1, h2, h3, -⟩ := exists_bump (E := E)
  --> η : E → ℝ;  h1 : ContDiff ℝ ∞ η;  h2 : HasCompactSupport η;  h3 : η 0 = 1
  have hc := h1.continuous
  --> hc : Continuous[PseudoMetricSpace.toUniformSpace.toTopologicalSpace, _] η
  have hp : 0 < ∫ x, η x ^ 2 :=
    integral_pos_of_integrable_nonneg_nonzero (x := 0) (by fun_prop)
      (int_test h2 (by fun_prop) (by simp +contextual)) (fun x => sq_nonneg _) (by simp [h3])
  have key : ∀ t : ℝ, t ≠ 0 → e * ∫ x, η x ^ 2 ≤ t ^ 2 * ∫ x, c * kq k d (fderiv ℝ η x) := by
    intro t ht
    --> t : ℝ;  ht : t ≠ 0
    let L : E ≃L[ℝ] E := (LinearEquiv.smulOfNeZero ℝ E t ht).toContinuousLinearEquiv
    have := Bnd.push L (q := fun l => t ^ 2 * (c * kq k d l)) (V := fun _ => 0) (fun l => by
      --> l : E →L[ℝ] ℝ  ⊢ t ^ 2 * (c * kq k d l) = c * kq k d (l ∘SL ↑L)
      have : l.comp (L : E →L[ℝ] E) = t • l := by ext x; /-> x : E  ⊢ (l ∘SL ↑L) x = (t • l) x -/ simp [L]
      simp only [this, kq_smul]; ring) (fun _ => rfl) h η h1 h2
    --> this : e * ∫ (x : E), η x ^ 2 ≤ ∫ (x : E), (fun l => t ^ 2 * (c * kq k d l)) (fderiv ℝ η x) + (fun x => 0) x * η x ^ 2
    simpa [integral_const_mul] using this
  have : e * ∫ x, η x ^ 2 ≤ 0 ^ 2 * ∫ x, c * kq k d (fderiv ℝ η x) :=
    ge_of_tendsto (x := 𝓝[≠] (0 : ℝ)) (((continuous_pow 2).mul continuous_const).continuousAt.mono_left nhdsWithin_le_nhds)
      (eventually_nhdsWithin_of_forall key)
  nlinarith

/-- A free coordinate, such as the centre of mass, doesn't change the bottom of the spectrum. -/
lemma Bnd.prod {κ : Type} [Fintype κ] {k0 : κ → ℝ} (hk : ∀ i, 0 ≤ k0 i) (d0 : κ → F) (k : ι → ℝ) (d : ι → E)
    {V : E → ℝ} (hV : Continuous V) (e : ℝ) :
    Bnd (fun l : F × E →L[ℝ] ℝ => kq k0 d0 (l.comp (.inl ℝ F E)) + kq k d (l.comp (.inr ℝ F E))) (fun z => V z.2) e ↔
      Bnd (kq k d) V e := by
  constructor
  --> ⊢ … → Bnd (kq k d) V e
  · intro h f f1 f2
    --> h : Bnd (fun l => kq k0 d0 (l ∘SL ContinuousLinearMap.inl ℝ F E) + kq k d (l ∘SL ContinuousLinearMap.inr ℝ F E)) (fun z => V z.2) e
    --> f : E → ℝ;  f1 : ContDiff ℝ ∞ f;  f2 : HasCompactSupport f
    --> ⊢ e * ∫ (x : E), f x ^ 2 ≤ ∫ (x : E), kq k d (fderiv ℝ f x) + V x * f x ^ 2
    have fc := f1.continuous
    --> fc : Continuous[PseudoMetricSpace.toUniformSpace.toTopologicalSpace, _] f
    have fd := f1.continuous_fderiv (by simp)
    --> fd : Continuous[PseudoMetricSpace.toUniformSpace.toTopologicalSpace, _] (fderiv ℝ f)
    refine sub_nonpos.1 (free_le (k := k0) (d := d0) (c := ∫ x, f x ^ 2) fun g g1 g2 => ?_)
    --> g : F → ℝ;  g1 : ContDiff ℝ ∞ g;  g2 : HasCompactSupport g
    --> ⊢ ((e * ∫ (x : E), f x ^ 2) - …) * ∫ (x : F), g x ^ 2 ≤ ∫ (x : F), (fun l => (∫ (x : E), f x ^ 2) * kq k0 d0 l) (fderiv ℝ g x) + (fun x => 0) x * g x ^ 2
    have gc := g1.continuous
    --> gc : Continuous[PseudoMetricSpace.toUniformSpace.toTopologicalSpace, _] g
    have gd := g1.continuous_fderiv (by simp)
    --> gd : Continuous[PseudoMetricSpace.toUniformSpace.toTopologicalSpace, _] (fderiv ℝ g)
    have := h (fun z => g z.1 * f z.2) (by fun_prop) (HasCompactSupport.intro (IsCompact.prod g2 f2) fun z hz => by
      --> z : F × E;  hz : z ∉ tsupport g ×ˢ tsupport f  ⊢ g z.1 * f z.2 = 0
      rcases not_and_or.1 hz with h | h <;> simp [image_eq_zero_of_notMem_tsupport h])
    --> this : e * ∫ (x : F × E), (g x.1 * f x.2) ^ 2 ≤ ∫ (x : F × E), (fun l => kq k0 d0 (l ∘SL ContinuousLinearMap.inl ℝ F E) + kq k d (l ∘SL ContinuousLinearMap.inr ℝ F E)) (fderiv ℝ (fun z => g z.1 * f z.2) x) + (fun z => V z.2) x * (g x.1 * f x.2) ^ 2
    have hd : ∀ z : F × E, fderiv ℝ (fun z : F × E => g z.1 * f z.2) z =
        g z.1 • (fderiv ℝ f z.2).comp (.snd ℝ F E) + f z.2 • (fderiv ℝ g z.1).comp (.fst ℝ F E) := fun z =>
      (((g1.differentiable (by simp) z.1).hasFDerivAt.comp z hasFDerivAt_fst).mul
        ((f1.differentiable (by simp) z.2).hasFDerivAt.comp z hasFDerivAt_snd)).fderiv
    have h1 : ∀ z : F × E, (fderiv ℝ (fun z : F × E => g z.1 * f z.2) z).comp (.inl ℝ F E) = f z.2 • fderiv ℝ g z.1 := by
      intro z; rw [hd]; ext; /-> z : F × E;  x✝ : F  ⊢ ((g z.1 • fderiv ℝ f z.2 ∘SL ContinuousLinearMap.snd ℝ F E + f z.2 • fderiv ℝ g z.1 ∘SL ContinuousLinearMap.fst ℝ F E) ∘SL ContinuousLinearMap.inl ℝ F E) x✝ = (f z.2 • fderiv ℝ g z.1) x✝ -/ simp
    have h2 : ∀ z : F × E, (fderiv ℝ (fun z : F × E => g z.1 * f z.2) z).comp (.inr ℝ F E) = g z.1 • fderiv ℝ f z.2 := by
      intro z; rw [hd]; ext; /-> z : F × E;  x✝ : E  ⊢ ((g z.1 • fderiv ℝ f z.2 ∘SL ContinuousLinearMap.snd ℝ F E + f z.2 • fderiv ℝ g z.1 ∘SL ContinuousLinearMap.fst ℝ F E) ∘SL ContinuousLinearMap.inr ℝ F E) x✝ = (g z.1 • fderiv ℝ f z.2) x✝ -/ simp
    simp only [h1, h2, kq_smul, mul_pow] at this
    --> this : e * ∫ (x : F × E), g x.1 ^ 2 * f x.2 ^ 2 ≤ ∫ (x : F × E), f x.2 ^ 2 * kq k0 d0 (fderiv ℝ g x.1) + g x.1 ^ 2 * kq k d (fderiv ℝ f x.2) + V x.2 * (g x.1 ^ 2 * f x.2 ^ 2)
    have i1 : Integrable fun x => kq k0 d0 (fderiv ℝ g x) := int_test g2 (by fun_prop) (by simp +contextual)
    have i2 : Integrable fun x => g x ^ 2 := int_test g2 (by fun_prop) (by simp +contextual)
    have i3 : Integrable fun x => f x ^ 2 := int_test f2 (by fun_prop) (by simp +contextual)
    have i4 : Integrable fun x => kq k d (fderiv ℝ f x) + V x * f x ^ 2 := int_test f2 (by fun_prop) (by simp +contextual)
    have e1 := integral_add (i1.mul_prod i3) (i2.mul_prod i4)
    --> e1 : ∫ (a : F × E), kq k0 d0 (fderiv ℝ g a.1) * f a.2 ^ 2 + g a.1 ^ 2 * (kq k d (fderiv ℝ f a.2) + V a.2 * f a.2 ^ 2) ∂volume.prod volume = ∫ (a : F × E), kq k0 d0 (fderiv ℝ g a.1) * f a.2 ^ 2 ∂volume.prod volume + ∫ (a : F × E), g a.1 ^ 2 * (kq k d (fderiv ℝ f a.2) + V a.2 * f a.2 ^ 2) ∂volume.prod volume
    rw [integral_prod_mul (fun x => kq k0 d0 (fderiv ℝ g x)) (fun x => f x ^ 2),
      integral_prod_mul (fun x => g x ^ 2) (fun x => kq k d (fderiv ℝ f x) + V x * f x ^ 2)] at e1
    --> e1 : … = ((∫ (x : F), kq k0 d0 (fderiv ℝ g x)) * ∫ (y : E), f y ^ 2) + (∫ (x : F), g x ^ 2) * ∫ (y : E), kq k d (fderiv ℝ f y) + V y * f y ^ 2
    rw [Measure.volume_eq_prod, integral_prod_mul (fun x => g x ^ 2) (fun x => f x ^ 2)] at this
    --> this : e * ((∫ (x : F), g x ^ 2) * ∫ (y : E), f y ^ 2) ≤ ∫ (x : F × E), … ∂volume.prod volume
    have e2 := this.trans_eq (Eq.trans (by congr 1; ext z; ring) e1)
    --> e2 : e * ((∫ (x : F), g x ^ 2) * ∫ (y : E), f y ^ 2) ≤ ((∫ (x : F), kq k0 d0 (fderiv ℝ g x)) * ∫ (y : E), f y ^ 2) + (∫ (x : F), g x ^ 2) * ∫ (y : E), kq k d (fderiv ℝ f y) + V y * f y ^ 2
    simp only [zero_mul, add_zero, integral_const_mul]
    --> ⊢ … ≤ (∫ (x : E), f x ^ 2) * ∫ (a : F), kq k0 d0 (fderiv ℝ g a)
    linarith
  --> ⊢ Bnd (kq k d) V e → …
  · intro h f f1 f2
    --> h : Bnd (kq k d) V e;  f : F × E → ℝ;  f1 : ContDiff ℝ ∞ f;  f2 : HasCompactSupport f
    --> ⊢ e * ∫ (x : F × E), f x ^ 2 ≤ ∫ (x : F × E), … (fderiv ℝ f x) + (fun z => V z.2) x * f x ^ 2
    have fc := f1.continuous
    --> fc : Continuous[PseudoMetricSpace.toUniformSpace.toTopologicalSpace, _] f
    have fd := f1.continuous_fderiv (by simp)
    --> fd : Continuous[PseudoMetricSpace.toUniformSpace.toTopologicalSpace, _] (fderiv ℝ f)
    have i1 : Integrable (fun z => f z ^ 2) (volume.prod volume) := int_test f2 (by fun_prop) (by simp +contextual)
    have i2 : Integrable (fun z : F × E => kq k d ((fderiv ℝ f z).comp (.inr ℝ F E)) + V z.2 * f z ^ 2) (volume.prod volume) :=
      int_test f2 (by fun_prop) (by simp +contextual)
    refine le_trans ?_ (integral_mono i2 (int_test f2 (by fun_prop) (by simp +contextual)) fun z => ?_)
    --> ⊢ e * ∫ (x : F × E), f x ^ 2 ≤ ∫ (x : F × E), kq k d (fderiv ℝ f x ∘SL ContinuousLinearMap.inr ℝ F E) + V x.2 * f x ^ 2
    · rw [Measure.volume_eq_prod, integral_prod _ i1, integral_prod _ i2, ← integral_const_mul]
      --> ⊢ ∫ (a : F), e * ∫ (y : E), f (a, y) ^ 2 ≤ ∫ (x : F) (y : E), kq k d (fderiv ℝ f (x, y) ∘SL ContinuousLinearMap.inr ℝ F E) + V (x, y).2 * f (x, y) ^ 2
      refine integral_mono (i1.integral_prod_left.const_mul e) i2.integral_prod_left fun X => ?_
      --> X : F
      --> ⊢ e * ∫ (y : E), f (X, y) ^ 2 ≤ ∫ (y : E), kq k d (fderiv ℝ f (X, y) ∘SL ContinuousLinearMap.inr ℝ F E) + V (X, y).2 * f (X, y) ^ 2
      have hd : ∀ x, fderiv ℝ (fun x => f (X, x)) x = (fderiv ℝ f (X, x)).comp (.inr ℝ F E) := fun x =>
        ((f1.differentiable (by simp) (X, x)).hasFDerivAt.comp x (hasFDerivAt_prodMk_right X x)).fderiv
      simpa only [hd] using h (fun x => f (X, x)) (by fun_prop)
        (HasCompactSupport.intro (IsCompact.image f2 continuous_snd) fun x hx =>
          image_eq_zero_of_notMem_tsupport (f := f) fun h => hx ⟨_, h, rfl⟩)
    --> z : F × E
    --> ⊢ kq k d (fderiv ℝ f z ∘SL ContinuousLinearMap.inr ℝ F E) + V z.2 * f z ^ 2 ≤ … (fderiv ℝ f z) + (fun z => V z.2) z * f z ^ 2
    · have := kq_nonneg hk d0 ((fderiv ℝ f z).comp (.inl ℝ F E))
      --> this : 0 ≤ kq k0 d0 (fderiv ℝ f z ∘SL ContinuousLinearMap.inl ℝ F E)
      dsimp only; /-> ⊢ … ≤ kq k0 d0 (fderiv ℝ f z ∘SL ContinuousLinearMap.inl ℝ F E) + kq k d (fderiv ℝ f z ∘SL ContinuousLinearMap.inr ℝ F E) + V z.2 * f z ^ 2 -/ linarith

/-! ## Directional derivatives -/

def D (v : E) (f : E → ℝ) (x : E) : ℝ := fderiv ℝ f x v

@[fun_prop] lemma D_smooth {f : E → ℝ} (h : ContDiff ℝ ∞ f) (v : E) : ContDiff ℝ ∞ (D v f) :=
  (h.fderiv_right (by simp)).clm_apply contDiff_const

lemma D_add {f g : E → ℝ} (hf : ContDiff ℝ ∞ f) (hg : ContDiff ℝ ∞ g) (v : E) :
    D v (fun x => f x + g x) = fun x => D v f x + D v g x := by
  ext x; /-> x : E  ⊢ D v (fun x => f x + g x) x = D v f x + D v g x -/ simp [D, fderiv_fun_add (hf.differentiable (by simp) x) (hg.differentiable (by simp) x)]

lemma D_mul {f g : E → ℝ} (hf : ContDiff ℝ ∞ f) (hg : ContDiff ℝ ∞ g) (v : E) :
    D v (fun x => f x * g x) = fun x => f x * D v g x + D v f x * g x := by
  ext x; simp [D, fderiv_fun_mul (hf.differentiable (by simp) x) (hg.differentiable (by simp) x)]; /-> x : E  ⊢ g x * (fderiv ℝ f x) v = (fderiv ℝ f x) v * g x -/ ring

lemma D_const (c : ℝ) (v : E) : D v (fun _ => c) = fun _ => 0 := by ext x; /-> x : E  ⊢ D v (fun x => c) x = 0 -/ simp [D]
lemma D_lin (l : E →L[ℝ] ℝ) (v : E) : D v l = fun _ => l v := by ext x; /-> x : E  ⊢ D v (⇑l) x = l v -/ simp [D]

lemma D_smul {f : E → ℝ} (hf : ContDiff ℝ ∞ f) (c : ℝ) (v : E) :
    D v (fun x => c * f x) = fun x => c * D v f x := by
  rw [D_mul contDiff_const hf, D_const]; /-> ⊢ (fun x => c * D v f x + (fun x => 0) x * f x) = fun x => c * D v f x -/ simp

structure H1 (f : E → ℝ) : Prop where
  sm : ContDiff ℝ ∞ f
  l2 : MemLp f 2
  dl2 : ∀ v, MemLp (D v f) 2

lemma H1.test {f : E → ℝ} (h1 : ContDiff ℝ ∞ f) (h2 : HasCompactSupport f) : H1 f :=
  ⟨h1, h1.continuous.memLp_of_hasCompactSupport h2, fun v =>
    (D_smooth h1 v).continuous.memLp_of_hasCompactSupport (h2.fderiv_apply ℝ v)⟩

lemma D_comb {f g : E → ℝ} (hf : ContDiff ℝ ∞ f) (hg : ContDiff ℝ ∞ g) (s t : ℝ) (v : E) :
    D v (fun x => s * f x + t * g x) = fun x => s * D v f x + t * D v g x := by
  rw [D_add (by fun_prop) (by fun_prop), D_smul hf, D_smul hg]

lemma H1.comb {f g : E → ℝ} (hf : H1 f) (hg : H1 g) (s t : ℝ) : H1 fun x => s * f x + t * g x :=
  ⟨(contDiff_const.mul hf.sm).add (contDiff_const.mul hg.sm), (hf.l2.const_mul s).add (hg.l2.const_mul t), fun v => by
    --> ⊢ MemLp (D v fun x => s * f x + t * g x) 2 volume
    rw [D_comb hf.sm hg.sm]; /-> ⊢ MemLp (fun x => s * D v f x + t * D v g x) 2 volume -/ exact ((hf.dl2 v).const_mul s).add ((hg.dl2 v).const_mul t)⟩

/-- A bounded continuous potential. -/
def Pot (V : E → ℝ) : Prop := Continuous V ∧ ∃ M, ∀ x, |V x| ≤ M

lemma Pot.one : Pot fun _ : E => (1 : ℝ) := ⟨continuous_const, 1, by simp⟩

lemma Pot.mul {V f : E → ℝ} (hV : Pot V) (hf : MemLp f 2) : MemLp (fun x => V x * f x) 2 := by
  obtain ⟨hc, M, hM⟩ := hV
  --> hc : Continuous[PseudoMetricSpace.toUniformSpace.toTopologicalSpace, _] V;  M : ℝ
  --> hM : ∀ (x : E), |V x| ≤ M
  refine hf.of_le_mul (c := M) (hc.aestronglyMeasurable.mul hf.1) (.of_forall fun x => ?_)
  --> x : E  ⊢ ‖V x * f x‖ ≤ M * ‖f x‖
  rw [norm_mul]; /-> ⊢ ‖V x‖ * ‖f x‖ ≤ M * ‖f x‖ -/ exact mul_le_mul_of_nonneg_right (hM x) (norm_nonneg _)

lemma imul {f g : E → ℝ} (hf : MemLp f 2) (hg : MemLp g 2) : Integrable fun x => f x * g x :=
  hf.integrable_mul hg

lemma Pot.isq {V f : E → ℝ} (hV : Pot V) (hf : MemLp f 2) : Integrable fun x => V x * f x ^ 2 := by
  simpa only [sq, mul_assoc] using imul (hV.mul hf) hf

def Qf (k : ι → ℝ) (d : ι → E) (V f : E → ℝ) : ℝ :=
  (∑ i, k i * ∫ x, D (d i) f x ^ 2) + ∫ x, V x * f x ^ 2

lemma Qf_eq (k : ι → ℝ) (d : ι → E) {V f : E → ℝ} (hV : Pot V) (hf : H1 f) :
    ∫ x, (kq k d (fderiv ℝ f x) + V x * f x ^ 2) = Qf k d V f := by
  have : ∀ i ∈ Finset.univ, Integrable fun x => k i * D (d i) f x ^ 2 := fun i _ => (hf.dl2 _).integrable_sq.const_mul _
  change ∫ x, ((∑ i, k i * D (d i) f x ^ 2) + V x * f x ^ 2) = _
  --> ⊢ ∫ (x : E), ∑ i, k i * D (d i) f x ^ 2 + V x * f x ^ 2 = Qf k d V f
  rw [integral_add (integrable_finsetSum _ this) (hV.isq hf.l2), integral_finsetSum _ this]
  --> ⊢ (∑ i, ∫ (a : E), k i * D (d i) f a ^ 2) + ∫ (a : E), V a * f a ^ 2 = Qf k d V f
  simp only [Qf, integral_const_mul]

lemma tendsto_sq {V f G : E → ℝ} {u : ℕ → E → ℝ} (hV : Pot V) (hG : MemLp G 2) (hu : ∀ n, Continuous (u n))
    (hb : ∀ n x, |u n x| ≤ G x) (hl : ∀ x, Tendsto (u · x) atTop (𝓝 (f x))) :
    Tendsto (fun n => ∫ x, V x * u n x ^ 2) atTop (𝓝 (∫ x, V x * f x ^ 2)) := by
  refine tendsto_integral_of_dominated_convergence _ (fun n => (hV.1.mul ((hu n).pow 2)).aestronglyMeasurable)
    (hV.isq hG).norm (fun n => .of_forall fun x => ?_) (.of_forall fun x => ((hl x).pow 2).const_mul _)
  --> n : ℕ;  x : E  ⊢ ‖V x * u n x ^ 2‖ ≤ ‖V x * G x ^ 2‖
  simp only [norm_mul, norm_pow]
  --> ⊢ ‖V x‖ * ‖u n x‖ ^ 2 ≤ ‖V x‖ * ‖G x‖ ^ 2
  gcongr
  --> ⊢ ‖u n x‖ ≤ ‖G x‖
  exact (hb n x).trans (le_abs_self _)

/-- The form is at least `ρ`, up to a term of rank one. -/
def Gap (k : ι → ℝ) (d : ι → E) (V : E → ℝ) (ρ C : ℝ) (χ f : E → ℝ) : Prop :=
  ρ * ∫ x, f x ^ 2 ≤ Qf k d V f + C * (∫ x, χ x * f x) ^ 2

lemma Gap.extend {k : ι → ℝ} {d : ι → E} {V χ f : E → ℝ} {ρ C : ℝ} (hV : Pot V) (hχ : MemLp χ 2)
    (h : ∀ u, ContDiff ℝ ∞ u → HasCompactSupport u → Gap k d V ρ C χ u) (hf : H1 f) : Gap k d V ρ C χ f := by
  obtain ⟨η, h1, h2, h3, h4⟩ := exists_bump (E := E)
  --> η : E → ℝ;  h1 : ContDiff ℝ ∞ η;  h2 : HasCompactSupport η;  h3 : η 0 = 1;  h4 : ∀ (x : E), |η x| ≤ 1
  obtain ⟨t, t0, t1, tl⟩ : ∃ t : ℕ → ℝ, (∀ n, 0 < t n) ∧ (∀ n, t n ≤ 1) ∧ Tendsto t atTop (𝓝 0) :=
    ⟨fun n => 1 / (n + 1), fun n => by positivity, fun n => by rw [div_le_one (by positivity)]; /-> n : ℕ  ⊢ 1 ≤ ↑n + 1 -/ simp,
      tendsto_one_div_add_atTop_nhds_zero_nat⟩
  have fs := hf.sm
  --> fs : ContDiff ℝ ∞ f
  let u : ℕ → E → ℝ := fun n x => η (t n • x) * f x
  have us : ∀ n, ContDiff ℝ ∞ (u n) := fun n => by simp only [u]; /-> n : ℕ  ⊢ ContDiff ℝ ∞ fun x => η (t n • x) * f x -/ fun_prop
  have hd : ∀ n v x, D v (u n) x = η (t n • x) * D v f x + t n * D v η (t n • x) * f x := by
    intro n v x
    --> n : ℕ;  v x : E
    rw [D_mul (f := fun x => η (t n • x)) (by fun_prop) fs]
    --> ⊢ (fun x => η (t n • x) * D v f x + D v (fun x => η (t n • x)) x * f x) x = …
    simp [D, fderiv_comp_smul]
  have tx : ∀ x : E, Tendsto (fun n => t n • x) atTop (𝓝 0) := fun x => by simpa using tl.smul_const x
  have tη : ∀ x, Tendsto (fun n => η (t n • x)) atTop (𝓝 1) := fun x => h3 ▸ (h1.continuous.tendsto 0).comp (tx x)
  have ul : ∀ x, Tendsto (u · x) atTop (𝓝 (f x)) := fun x => by simpa using (tη x).mul_const (f x)
  have ub : ∀ n x, |u n x| ≤ ‖f x‖ := fun n x => by
    --> n : ℕ;  x : E  ⊢ |u n x| ≤ ‖f x‖
    simp only [u, abs_mul]; /-> ⊢ |η (t n • x)| * |f x| ≤ ‖f x‖ -/ exact mul_le_of_le_one_left (abs_nonneg _) (h4 _)
  have l1 := tendsto_sq Pot.one hf.l2.norm (fun n => (us n).continuous) ub ul
  --> l1 : Tendsto (fun n => ∫ (x : E), 1 * u n x ^ 2) atTop (𝓝 (∫ (x : E), 1 * f x ^ 2))
  have l2 := tendsto_sq hV hf.l2.norm (fun n => (us n).continuous) ub ul
  --> l2 : Tendsto (fun n => ∫ (x : E), V x * u n x ^ 2) atTop (𝓝 (∫ (x : E), V x * f x ^ 2))
  have l3 : ∀ v, Tendsto (fun n => ∫ x, 1 * D v (u n) x ^ 2) atTop (𝓝 (∫ x, 1 * D v f x ^ 2)) := by
    intro v
    --> v : E
    obtain ⟨M, hM⟩ := (D_smooth h1 v).continuous.bounded_above_of_compact_support (h2.fderiv_apply ℝ v)
    --> M : ℝ;  hM : ∀ (x : E), ‖D v η x‖ ≤ M
    refine tendsto_sq (G := fun x => 1 * |D v f x| + 1 * M * |f x|) Pot.one
      (((hf.dl2 v).norm.const_mul _).add (hf.l2.norm.const_mul _)) (fun n => (D_smooth (us n) v).continuous)
      (fun n x => ?_) (fun x => ?_)
    --> n : ℕ;  x : E  ⊢ |D v (u n) x| ≤ 1 * |D v f x| + 1 * M * |f x|
    · rw [hd]; refine (abs_add_le _ _).trans ?_
      --> ⊢ |η (t n • x) * D v f x| + |t n * D v η (t n • x) * f x| ≤ 1 * |D v f x| + 1 * M * |f x|
      simp only [abs_mul, abs_of_pos (t0 n)]
      --> ⊢ |η (t n • x)| * |D v f x| + t n * |D v η (t n • x)| * |f x| ≤ 1 * |D v f x| + 1 * M * |f x|
      gcongr
      --> ⊢ |η (t n • x)| ≤ 1
      exacts [h4 _, t1 n, hM _]
    --> x : E  ⊢ Tendsto (fun x_1 => D v (u x_1) x) atTop (𝓝 (D v f x))
    · simp only [hd]
      --> ⊢ Tendsto (fun x_1 => η (t x_1 • x) * D v f x + t x_1 * D v η (t x_1 • x) * f x) atTop (𝓝 (D v f x))
      simpa using ((tη x).mul_const (D v f x)).add
        ((tl.mul (((D_smooth h1 v).continuous.tendsto 0).comp (tx x))).mul_const (f x))
  have l4 : Tendsto (fun n => ∫ x, χ x * u n x) atTop (𝓝 (∫ x, χ x * f x)) := by
    refine tendsto_integral_of_dominated_convergence _ (fun n => hχ.1.mul (us n).continuous.aestronglyMeasurable)
      (imul hχ hf.l2).norm (fun n => .of_forall fun x => ?_) (.of_forall fun x => (ul x).const_mul _)
    --> n : ℕ;  x : E  ⊢ ‖χ x * u n x‖ ≤ ‖χ x * f x‖
    rw [norm_mul, norm_mul (χ x)]; gcongr; /-> ⊢ ‖u n x‖ ≤ ‖f x‖ -/ exact ub n x
  simp only [one_mul] at l1 l3
  --> l1 : Tendsto (fun n => ∫ (x : E), u n x ^ 2) atTop (𝓝 (∫ (x : E), f x ^ 2))
  --> l3 : ∀ (v : E), Tendsto (fun n => ∫ (x : E), D v (u n) x ^ 2) atTop (𝓝 (∫ (x : E), D v f x ^ 2))
  exact le_of_tendsto_of_tendsto' (l1.const_mul ρ)
    (((tendsto_finsetSum _ fun i _ => (l3 (d i)).const_mul (k i)).add l2).add ((l4.pow 2).const_mul C))
    fun n => h (u n) (us n) (h2.comp_smul (t0 n).ne').mul_right

/-- The kinetic energy operator. -/
def lap (k : ι → ℝ) (d : ι → E) (f : E → ℝ) (x : E) : ℝ := ∑ i, -k i * D (d i) (D (d i) f) x

lemma parts {f g : E → ℝ} (v : E) (hf : ContDiff ℝ ∞ f) (hg : ContDiff ℝ ∞ g)
    (h1 : Integrable fun x => D v f x * g x) (h2 : Integrable fun x => f x * D v g x)
    (h3 : Integrable fun x => f x * g x) : ∫ x, f x * D v g x = -∫ x, D v f x * g x :=
  integral_mul_fderiv_eq_neg_fderiv_mul_of_integrable h1 h2 h3 (fun x _ => hf.differentiable (by simp) x)
    (fun x _ => hg.differentiable (by simp) x)

lemma green (k : ι → ℝ) (d : ι → E) {f g : E → ℝ} (hf : ContDiff ℝ ∞ f) (hg : ContDiff ℝ ∞ g)
    (h1 : ∀ v, Integrable fun x => D v f x * D v g x) (h2 : ∀ v, Integrable fun x => f x * D v (D v g) x)
    (h3 : ∀ v, Integrable fun x => f x * D v g x) :
    ∫ x, f x * lap k d g x = ∑ i, k i * ∫ x, D (d i) f x * D (d i) g x := by
  simp only [lap, Finset.mul_sum, mul_left_comm (f _)]
  --> ⊢ ∫ (x : E), ∑ x_1, -k x_1 * (f x * D (d x_1) (D (d x_1) g) x) = ∑ i, k i * ∫ (x : E), D (d i) f x * D (d i) g x
  rw [integral_finsetSum _ fun i _ => (h2 _).const_mul _]
  --> ⊢ ∑ i, ∫ (a : E), -k i * (f a * D (d i) (D (d i) g) a) = ∑ i, k i * ∫ (x : E), D (d i) f x * D (d i) g x
  refine Finset.sum_congr rfl fun i _ => ?_
  --> i : ι;  x✝ : i ∈ Finset.univ
  --> ⊢ ∫ (a : E), -k i * (f a * D (d i) (D (d i) g) a) = k i * ∫ (x : E), D (d i) f x * D (d i) g x
  rw [integral_const_mul, parts _ hf (D_smooth hg _) (h1 _) (h2 _) (h3 _)]; /-> ⊢ -k i * -∫ (x : E), D (d i) f x * D (d i) g x = k i * ∫ (x : E), D (d i) f x * D (d i) g x -/ ring

lemma int_comb {f g : E → ℝ} (hf : Integrable f) (hg : Integrable g) (s t : ℝ) {u : E → ℝ}
    (h : ∀ x, u x = s * f x + t * g x) : ∫ x, u x = s * (∫ x, f x) + t * ∫ x, g x := by
  simp only [h]; /-> ⊢ ∫ (x : E), s * f x + t * g x = (s * ∫ (x : E), f x) + t * ∫ (x : E), g x -/ rw [integral_add (hf.const_mul s) (hg.const_mul t), integral_const_mul, integral_const_mul]

lemma int_comb3 {f g w : E → ℝ} (hf : Integrable f) (hg : Integrable g) (hw : Integrable w) (s t r : ℝ) {u : E → ℝ}
    (h : ∀ x, u x = s * f x + t * g x + r * w x) : ∫ x, u x = s * (∫ x, f x) + t * (∫ x, g x) + r * ∫ x, w x := by
  rw [int_comb (f := fun x => s * f x + t * g x) ((hf.const_mul s).add (hg.const_mul t)) hw 1 r (by simpa using h),
    int_comb hf hg s t fun _ => rfl, one_mul]

lemma expandV {V f g : E → ℝ} (hV : Pot V) (hf : MemLp f 2) (hg : MemLp g 2) (s t : ℝ) :
    ∫ x, V x * (s * f x + t * g x) ^ 2 =
      s ^ 2 * (∫ x, V x * f x ^ 2) + 2 * s * t * (∫ x, f x * (V x * g x)) + t ^ 2 * ∫ x, g x * (V x * g x) :=
  int_comb3 (hV.isq hf) (imul hf (hV.mul hg)) (imul hg (hV.mul hg)) _ _ _ fun x => by ring

lemma expand {f g : E → ℝ} (hf : MemLp f 2) (hg : MemLp g 2) (s t : ℝ) :
    ∫ x, (s * f x + t * g x) ^ 2 = s ^ 2 * (∫ x, f x ^ 2) + 2 * s * t * (∫ x, f x * g x) + t ^ 2 * ∫ x, g x * g x := by
  simpa using expandV Pot.one hf hg s t

lemma cauchy {f g : E → ℝ} (hf : MemLp f 2) (hg : MemLp g 2) :
    (∫ x, f x * g x) ^ 2 ≤ (∫ x, f x ^ 2) * ∫ x, g x ^ 2 := by
  have := discrim_le_zero (a := ∫ x, f x ^ 2) (b := 2 * ∫ x, f x * g x) (c := ∫ x, g x ^ 2) fun s => by
    --> s : ℝ  ⊢ 0 ≤ (∫ (x : E), f x ^ 2) * (s * s) + (2 * ∫ (x : E), f x * g x) * s + ∫ (x : E), g x ^ 2
    have h : 0 ≤ ∫ x, (s * f x + 1 * g x) ^ 2 := integral_nonneg fun x => sq_nonneg _
    rw [expand hf hg] at h; simp only [← sq] at h; /-> h : 0 ≤ ((s ^ 2 * ∫ (x : E), f x ^ 2) + 2 * s * 1 * ∫ (x : E), f x * g x) + 1 ^ 2 * ∫ (x : E), g x ^ 2 -/ linarith
  --> this : discrim (∫ (x : E), f x ^ 2) (2 * ∫ (x : E), f x * g x) (∫ (x : E), g x ^ 2) ≤ 0
  unfold discrim at this; /-> this : (2 * ∫ (x : E), f x * g x) ^ 2 - (4 * ∫ (x : E), f x ^ 2) * ∫ (x : E), g x ^ 2 ≤ 0 -/ linarith

/-- Temple's lower bound and the variational upper bound. -/
theorem temple {k : ι → ℝ} {d : ι → E} {V χ ψ r : E → ℝ} {ρ C e δ δ' ε1 ε2 N0 : ℝ} (hV : Pot V) (hχ : MemLp χ 2)
    (h : ∀ u, ContDiff ℝ ∞ u → HasCompactSupport u → Gap k d V ρ C χ u) (hψ : H1 ψ) (hψ' : ∀ v, H1 (D v ψ))
    (hr : ∀ x, r x = lap k d ψ x + (V x - e) * ψ x)
    (b1 : |∫ x, ψ x * r x| ≤ ε1) (b2 : ∫ x, r x ^ 2 ≤ ε2) (b3 : N0 ≤ ∫ x, ψ x ^ 2)
    (c1 : 0 < δ) (c2 : δ < ρ - e) (c3 : ε2 + (ρ - e) * ε1 < δ * (ρ - e) * N0) (c4 : 0 < δ') (c5 : ε1 < δ' * N0) :
    Bnd (kq k d) V (e - δ) ∧ ¬Bnd (kq k d) V (e + δ') := by
  have ll : MemLp (lap k d ψ) 2 := memLp_finsetSum _ fun i _ => ((hψ' _).dl2 _).const_mul _
  have rl : MemLp r 2 := by
    convert ll.add ((hV.mul hψ.l2).sub (hψ.l2.const_mul e)) using 1
    --> ⊢ r = lap k d ψ + ((fun x => V x * ψ x) - fun x => e * ψ x)
    ext x; simp [hr]; /-> x : E  ⊢ (V x - e) * ψ x = V x * ψ x - e * ψ x -/ ring
  have cross : ∀ f, H1 f → ∫ x, f x * r x = (∑ i, k i * ∫ x, D (d i) f x * D (d i) ψ x) +
      (∫ x, f x * (V x * ψ x)) - e * ∫ x, f x * ψ x := by
    intro f hf
    --> f : E → ℝ;  hf : H1 f
    rw [int_comb3 (imul hf.l2 ll) (imul hf.l2 (hV.mul hψ.l2)) (imul hf.l2 hψ.l2) 1 1 (-e) (fun x => by rw [hr]; /-> x : E  ⊢ f x * (lap k d ψ x + (V x - e) * ψ x) = 1 * (f x * lap k d ψ x) + 1 * (f x * (V x * ψ x)) + -e * (f x * ψ x) -/ ring),
      green k d hf.sm hψ.sm (fun v => imul (hf.dl2 v) (hψ.dl2 v)) (fun v => imul hf.l2 ((hψ' v).dl2 v))
        (fun v => imul hf.l2 (hψ.dl2 v))]
    --> ⊢ ((1 * ∑ i, …) + 1 * ∫ (x : E), f x * (V x * ψ x)) + -e * ∫ (x : E), f x * ψ x = ((∑ i, k i * ∫ (x : E), D (d i) f x * D (d i) ψ x) + ∫ (x : E), f x * (V x * ψ x)) - e * ∫ (x : E), f x * ψ x
    ring
  have ex : ∀ f, H1 f → ∀ s t, Qf k d V (fun x => s * f x + t * ψ x) = s ^ 2 * Qf k d V f +
      2 * s * t * ((∫ x, f x * r x) + e * ∫ x, f x * ψ x) + t ^ 2 * ((∫ x, ψ x * r x) + e * ∫ x, ψ x * ψ x) := by
    intro f hf s t
    --> f : E → ℝ;  hf : H1 f;  s t : ℝ
    simp only [Qf, cross f hf, cross ψ hψ, D_comb hf.sm hψ.sm, expand (hf.dl2 _) (hψ.dl2 _), expandV hV hf.l2 hψ.l2,
      mul_add, Finset.sum_add_distrib, mul_left_comm (k _), ← Finset.mul_sum]
    ring
  obtain ⟨b0, b1⟩ := abs_le.1 b1
  --> b0 : -ε1 ≤ ∫ (x : E), ψ x * r x;  b1 : ∫ (x : E), ψ x * r x ≤ ε1
  constructor
  --> ⊢ Bnd (kq k d) V (e - δ)
  · intro f f1 f2
    --> f : E → ℝ;  f1 : ContDiff ℝ ∞ f;  f2 : HasCompactSupport f
    --> ⊢ (e - δ) * ∫ (x : E), f x ^ 2 ≤ ∫ (x : E), kq k d (fderiv ℝ f x) + V x * f x ^ 2
    have hf := H1.test f1 f2
    --> hf : H1 f
    rw [Qf_eq k d hV hf]
    --> ⊢ (e - δ) * ∫ (x : E), f x ^ 2 ≤ Qf k d V f
    obtain ⟨γ, rfl⟩ : ∃ γ, ρ = e + γ := ⟨ρ - e, by ring⟩
    rw [add_sub_cancel_left] at c2 c3
    --> c2 : δ < γ;  c3 : ε2 + γ * ε1 < δ * γ * N0
    have γ0 : 0 < γ := c1.trans c2
    have pos : 0 < δ * γ * (∫ x, ψ x ^ 2) - (∫ x, r x ^ 2) + (γ - δ) * ∫ x, ψ x * r x := by
      nlinarith [mul_le_mul_of_nonneg_left b3 (mul_pos c1 γ0).le, mul_le_mul_of_nonneg_left b0 (sub_pos.2 c2).le,
        mul_nonneg c1.le (show 0 ≤ ε1 by linarith)]
    have key : ∀ s t, s * (∫ x, χ x * f x) + t * (∫ x, χ x * ψ x) = 0 →
        t ^ 2 * (δ * γ * (∫ x, ψ x ^ 2) - (∫ x, r x ^ 2) + (γ - δ) * ∫ x, ψ x * r x) ≤
          s ^ 2 * ((γ + δ) * (Qf k d V f - (e - δ) * ∫ x, f x ^ 2)) := by
      intro s t hst
      --> s t : ℝ;  hst : (s * ∫ (x : E), χ x * f x) + t * ∫ (x : E), χ x * ψ x = 0
      have g := Gap.extend hV hχ h (hf.comb hψ s t)
      --> g : Gap k d V (e + γ) C χ fun x => s * f x + t * ψ x
      rw [Gap, ex f hf, expand hf.l2 hψ.l2,
        int_comb (u := fun x => χ x * (s * f x + t * ψ x)) (imul hχ hf.l2) (imul hχ hψ.l2) s t (fun x => by ring), hst] at g
      --> g : (e + γ) * (((s ^ 2 * ∫ (x : E), f x ^ 2) + 2 * s * t * ∫ (x : E), f x * ψ x) + t ^ 2 * ∫ (x : E), ψ x * ψ x) ≤ s ^ 2 * Qf k d V f + 2 * s * t * ((∫ (x : E), f x * r x) + e * ∫ (x : E), f x * ψ x) + t ^ 2 * ((∫ (x : E), ψ x * r x) + e * ∫ (x : E), ψ x * ψ x) + C * 0 ^ 2
      have wl : MemLp (fun x => 1 * r x + -γ * ψ x) 2 := (rl.const_mul _).add (hψ.l2.const_mul _)
      have p : 0 ≤ ∫ x, ((γ + δ) * s * f x + -t * (1 * r x + -γ * ψ x)) ^ 2 := integral_nonneg fun x => sq_nonneg _
      rw [expand hf.l2 wl, int_comb (u := fun x => f x * (1 * r x + -γ * ψ x)) (imul hf.l2 rl) (imul hf.l2 hψ.l2) 1 (-γ)
        (fun x => by ring)] at p
      --> p : 0 ≤ (((γ + δ) * s) ^ 2 * ∫ (x : E), f x ^ 2) + 2 * ((γ + δ) * s) * -t * ((1 * ∫ (x : E), f x * r x) + -γ * ∫ (x : E), f x * ψ x) + (-t) ^ 2 * ∫ (x : E), (1 * r x + -γ * ψ x) * (1 * r x + -γ * ψ x)
      simp only [← sq] at p
      --> p : 0 ≤ … + (-t) ^ 2 * ∫ (x : E), (1 * r x + -γ * ψ x) ^ 2
      rw [expand rl hψ.l2] at p
      --> p : 0 ≤ … + (-t) ^ 2 * (((1 ^ 2 * ∫ (x : E), r x ^ 2) + 2 * 1 * -γ * ∫ (x : E), r x * ψ x) + (-γ) ^ 2 * ∫ (x : E), ψ x * ψ x)
      simp only [← sq, mul_comm (r _) (ψ _)] at p g
      --> p : 0 ≤ … + (-t) ^ 2 * (((1 ^ 2 * ∫ (x : E), r x ^ 2) + 2 * 1 * -γ * ∫ (x : E), ψ x * r x) + (-γ) ^ 2 * ∫ (x : E), ψ x ^ 2)
      --> g : (e + γ) * (… + t ^ 2 * ∫ (x : E), ψ x ^ 2) ≤ … + t ^ 2 * ((∫ (x : E), ψ x * r x) + e * ∫ (x : E), ψ x ^ 2) + C * 0 ^ 2
      linarith [mul_le_mul_of_nonneg_left g (add_pos γ0 c1).le]
    by_cases h0 : ∫ x, χ x * ψ x = 0
    --> h0 : ∫ (x : E), χ x * ψ x = 0
    · have := key 0 1 (by simp [h0]); /-> this : 1 ^ 2 * (((δ * γ * ∫ (x : E), ψ x ^ 2) - ∫ (x : E), r x ^ 2) + (γ - δ) * ∫ (x : E), ψ x * r x) ≤ 0 ^ 2 * ((γ + δ) * (Qf k d V f - (e - δ) * ∫ (x : E), f x ^ 2)) -/ linarith
    --> h0 : ¬∫ (x : E), χ x * ψ x = 0
    · have := key 1 (-(∫ x, χ x * f x) / ∫ x, χ x * ψ x) (by field_simp; /-> ⊢ (∫ (x : E), χ x * f x) * (1 + -1) = 0 -/ ring)
      --> this : ((-∫ (x : E), χ x * f x) / ∫ (x : E), χ x * ψ x) ^ 2 * (((δ * γ * ∫ (x : E), ψ x ^ 2) - ∫ (x : E), r x ^ 2) + (γ - δ) * ∫ (x : E), ψ x * r x) ≤ 1 ^ 2 * ((γ + δ) * (Qf k d V f - (e - δ) * ∫ (x : E), f x ^ 2))
      have := (mul_nonneg (sq_nonneg _) pos.le).trans this
      --> this : 0 ≤ 1 ^ 2 * ((γ + δ) * (Qf k d V f - (e - δ) * ∫ (x : E), f x ^ 2))
      rw [one_pow, one_mul] at this
      --> this : 0 ≤ (γ + δ) * (Qf k d V f - (e - δ) * ∫ (x : E), f x ^ 2)
      exact sub_nonneg.1 (nonneg_of_mul_nonneg_right this (add_pos γ0 c1))
  --> ⊢ ¬Bnd (kq k d) V (e + δ')
  · intro hb
    --> hb : Bnd (kq k d) V (e + δ')  ⊢ False
    have g := Gap.extend (k := k) (d := d) (ρ := e + δ') (C := 0) hV hχ (fun u u1 u2 => by
      --> u : E → ℝ;  u1 : ContDiff ℝ ∞ u;  u2 : HasCompactSupport u  ⊢ Gap k d V (e + δ') 0 χ u
      simpa [Gap, Qf_eq k d hV (H1.test u1 u2)] using hb u u1 u2) hψ
    --> g : Gap k d V (e + δ') 0 χ ψ
    have := ex ψ hψ 0 1
    --> this : (Qf k d V fun x => 0 * ψ x + 1 * ψ x) = 0 ^ 2 * Qf k d V ψ + 2 * 0 * 1 * ((∫ (x : E), ψ x * r x) + e * ∫ (x : E), ψ x * ψ x) + 1 ^ 2 * ((∫ (x : E), ψ x * r x) + e * ∫ (x : E), ψ x * ψ x)
    simp only [zero_mul, one_mul, zero_add, ← sq] at this
    --> this : (Qf k d V fun x => ψ x) = 0 ^ 2 * Qf k d V ψ + 2 * 0 * 1 * ((∫ (x : E), ψ x * r x) + e * ∫ (x : E), ψ x ^ 2) + 1 ^ 2 * ((∫ (x : E), ψ x * r x) + e * ∫ (x : E), ψ x ^ 2)
    unfold Gap at g
    --> g : (e + δ') * ∫ (x : E), ψ x ^ 2 ≤ Qf k d V ψ + 0 * (∫ (x : E), χ x * ψ x) ^ 2
    linarith [mul_le_mul_of_nonneg_left b3 c4.le]

end Hyp
end

/-! # Part B. Gaussians, their Poincaré inequality, and a spectral gap from a supersolution -/
noncomputable section
open Real Filter Topology
open scoped ContDiff
namespace Hyp

variable {E : Type} [NormedAddCommGroup E] [NormedSpace ℝ E] [FiniteDimensional ℝ E]
  [MeasureSpace E] [BorelSpace E] [(volume : Measure E).IsAddHaarMeasure]
  {ι : Type} [Fintype ι] {B : E →L[ℝ] E →L[ℝ] ℝ}

def gauss (B : E →L[ℝ] E →L[ℝ] ℝ) (x : E) : ℝ := exp (-B x x)
def Symm (B : E →L[ℝ] E →L[ℝ] ℝ) : Prop := ∀ x y, B x y = B y x
def Coer (B : E →L[ℝ] E →L[ℝ] ℝ) : Prop := ∃ c, 0 < c ∧ ∀ x, c * ‖x‖ ^ 2 ≤ B x x

@[fun_prop] lemma gauss_smooth (B : E →L[ℝ] E →L[ℝ] ℝ) : ContDiff ℝ ∞ (gauss B) :=
  (B.contDiff.clm_apply contDiff_id).neg.exp
@[fun_prop] lemma gauss_cont (B : E →L[ℝ] E →L[ℝ] ℝ) : Continuous (gauss B) := (gauss_smooth B).continuous
lemma gauss_pos (B : E →L[ℝ] E →L[ℝ] ℝ) (x) : 0 < gauss B x := exp_pos _

lemma D_gauss (hB : Symm B) (v : E) : D v (gauss B) = fun x => -2 * (B v x * gauss B x) := by
  ext x
  --> x : E  ⊢ D v (gauss B) x = -2 * ((B v) x * gauss B x)
  have : HasFDerivAt (gauss B) _ x := (B.hasFDerivAt.clm_apply (hasFDerivAt_id x)).neg.exp
  --> this : HasFDerivAt (gauss B) (rexp ((-fun y => (B y) (id y)) x) • -(B x ∘SL ContinuousLinearMap.id ℝ E + B.flip (id x))) x
  rw [D, this.fderiv]; simp [gauss, hB x v]; /-> ⊢ -(rexp (-(B x) x) * (B v) x) + -(rexp (-(B x) x) * (B v) x) = -(2 * ((B v) x * rexp (-(B x) x))) -/ ring

lemma lap_gauss (k : ι → ℝ) (d : ι → E) (hB : Symm B) (x : E) :
    lap k d (gauss B) x = (2 * ∑ i, k i * B (d i) (d i) - 4 * kq k d (B x)) * gauss B x := by
  simp only [lap, kq, Finset.mul_sum, ← Finset.sum_sub_distrib, Finset.sum_mul]
  --> ⊢ ∑ i, -k i * D (d i) (D (d i) (gauss B)) x = ∑ i, (2 * (k i * (B (d i)) (d i)) - 4 * (k i * (B x) (d i) ^ 2)) * gauss B x
  refine Finset.sum_congr rfl fun i _ => ?_
  --> i : ι;  x✝ : i ∈ Finset.univ
  --> ⊢ -k i * D (d i) (D (d i) (gauss B)) x = (2 * (k i * (B (d i)) (d i)) - 4 * (k i * (B x) (d i) ^ 2)) * gauss B x
  rw [D_gauss hB, D_smul (by fun_prop), D_mul (B _).contDiff (gauss_smooth B), D_gauss hB, D_lin, hB x]; /-> ⊢ -k i * (fun x => -2 * (fun x => (B (d i)) x * (fun x => -2 * ((B (d i)) x * gauss B x)) x + (fun x => (B (d i)) (d i)) x * gauss B x) x) x = (2 * (k i * (B (d i)) (d i)) - 4 * (k i * (B (d i)) x ^ 2)) * gauss B x -/ ring

lemma lap_sum {α : Type} (k : ι → ℝ) (d : ι → E) (s : Finset α) (c : α → ℝ) {f : α → E → ℝ}
    (hf : ∀ j, ContDiff ℝ ∞ (f j)) (x : E) :
    lap k d (fun x => ∑ j ∈ s, c j * f j x) x = ∑ j ∈ s, c j * lap k d (f j) x := by
  have h : ∀ (f : α → E → ℝ), (∀ j, ContDiff ℝ ∞ (f j)) → ∀ v,
      D v (fun x => ∑ j ∈ s, c j * f j x) = fun x => ∑ j ∈ s, c j * D v (f j) x := by
    intro f hf v; ext x
    --> hf✝ : ∀ (j : α), ContDiff ℝ ∞ (f✝ j);  v : E
    --> ⊢ D v (fun x => ∑ j ∈ s, c j * f j x) x = ∑ j ∈ s, c j * D v (f j) x
    rw [D, (HasFDerivAt.fun_sum fun j _ => ((hf j).differentiable (by simp) x).hasFDerivAt.const_mul (c j)).fderiv]
    --> ⊢ (∑ i ∈ s, c i • fderiv ℝ (f i) x) v = ∑ j ∈ s, c j * D v (f j) x
    simp [D]
  simp only [lap, h f hf, fun v => h (fun j => D v (f j)) (fun j => D_smooth (hf j) v), Finset.mul_sum]
  --> ⊢ ∑ x_1, ∑ i ∈ s, -k x_1 * (c i * D (d x_1) (D (d x_1) (f i)) x) = ∑ j ∈ s, ∑ i, c j * (-k i * D (d i) (D (d i) (f j)) x)
  rw [Finset.sum_comm]; /-> ⊢ ∑ y ∈ s, ∑ x_1, -k x_1 * (c y * D (d x_1) (D (d x_1) (f y)) x) = … -/ simp only [mul_left_comm]

/-- Sums of polynomials times Gaussians. -/
inductive PG : (E → ℝ) → Prop
  | gauss {B : E →L[ℝ] E →L[ℝ] ℝ} : Symm B → Coer B → PG (gauss B)
  | zero : PG fun _ => 0
  | add {f g} : PG f → PG g → PG fun x => f x + g x
  | smul {f} (c : ℝ) : PG f → PG fun x => c * f x
  | lin {f} (l : E →L[ℝ] ℝ) : PG f → PG fun x => l x * f x

lemma PG.sum {α : Type} (s : Finset α) {f : α → E → ℝ} (h : ∀ j ∈ s, PG (f j)) : PG fun x => ∑ j ∈ s, f j x := by
  classical
  induction s using Finset.induction_on with
  --> h : ∀ j ∈ ∅, PG (f j)  ⊢ PG fun x => ∑ j ∈ ∅, f j x
  | empty => simpa using PG.zero
  | insert a s ha ih =>
    --> a : α;  ha : a ∉ s;  ih : (∀ j ∈ s, PG (f j)) → PG fun x => ∑ j ∈ s, f j x
    --> h : ∀ j ∈ insert a s, PG (f j)  ⊢ PG fun x => ∑ j ∈ insert a s, f j x
    simp only [Finset.sum_insert ha]
    --> ⊢ PG fun x => f a x + ∑ j ∈ s, f j x
    exact (h a (by simp)).add (ih fun j hj => h j (by simp [hj]))

lemma PG.smooth {f : E → ℝ} (h : PG f) : ContDiff ℝ ∞ f := by
  induction h <;> fun_prop

lemma PG.der {f : E → ℝ} (h : PG f) (v : E) : PG (D v f) := by
  induction h with
  --> B✝ : E →L[ℝ] E →L[ℝ] ℝ;  h1 : Symm B✝;  h2 : Coer B✝  ⊢ PG (D v (Hyp.gauss B✝))
  | gauss h1 h2 => rw [D_gauss h1]; /-> ⊢ PG fun x => -2 * ((B✝ v) x * Hyp.gauss B✝ x) -/ exact .smul _ (.lin _ (.gauss h1 h2))
  --> ⊢ PG (D v fun x => 0)
  | zero => rw [D_const]; /-> ⊢ PG fun x => 0 -/ exact .zero
  --> h1 : PG f✝;  h2 : PG g✝;  i1 : PG (D v f✝);  i2 : PG (D v g✝)  ⊢ PG (D v fun x => f✝ x + g✝ x)
  | add h1 h2 i1 i2 => rw [D_add h1.smooth h2.smooth]; /-> ⊢ PG fun x => D v f✝ x + D v g✝ x -/ exact i1.add i2
  --> c : ℝ;  h : PG f✝;  i : PG (D v f✝)  ⊢ PG (D v fun x => c * f✝ x)
  | smul c h i => rw [D_smul h.smooth]; /-> ⊢ PG fun x => c * D v f✝ x -/ exact i.smul c
  --> l : E →L[ℝ] ℝ;  h : PG f✝;  i : PG (D v f✝)  ⊢ PG (D v fun x => l x * f✝ x)
  | lin l h i => rw [D_mul l.contDiff h.smooth, D_lin]; /-> ⊢ PG fun x => l x * D v f✝ x + (fun x => l v) x * f✝ x -/ exact (i.lin l).add (h.smul _)

lemma PG.decay {f : E → ℝ} (h : PG f) (n : ℕ) : ∃ C, ∀ x, (1 + ‖x‖) ^ n * |f x| ≤ C := by
  induction h generalizing n with
  | @gauss B _ h2 =>
    --> B : E →L[ℝ] E →L[ℝ] ℝ;  a✝ : Symm B;  h2 : Coer B
    --> ⊢ ∃ C, ∀ (x : E), (1 + ‖x‖) ^ n * |Hyp.gauss B x| ≤ C
    obtain ⟨c, hc, h⟩ := h2
    --> c : ℝ;  hc : 0 < c;  h : ∀ (x : E), c * ‖x‖ ^ 2 ≤ (B x) x
    refine ⟨exp (n ^ 2 / (4 * c)), fun x => ?_⟩
    --> x : E  ⊢ (1 + ‖x‖) ^ n * |Hyp.gauss B x| ≤ rexp (↑n ^ 2 / (4 * c))
    calc _ ≤ exp ‖x‖ ^ n * |Hyp.gauss B x| := by gcongr; /-> ⊢ 1 + ‖x‖ ≤ rexp ‖x‖ -/ linarith [add_one_le_exp ‖x‖]
      _ ≤ _ := by
        rw [Hyp.gauss, abs_exp, ← exp_nat_mul, ← exp_add, exp_le_exp, le_div_iff₀ (by positivity)]
        --> ⊢ (↑n * ‖x‖ + -(B x) x) * (4 * c) ≤ ↑n ^ 2
        nlinarith [h x, sq_nonneg (n - 2 * c * ‖x‖)]
  --> ⊢ ∃ C, ∀ (x : E), (1 + ‖x‖) ^ n * |(fun x => 0) x| ≤ C
  | zero => exact ⟨0, by simp⟩
  | @add f g _ _ i1 i2 =>
    --> g : E → ℝ;  a✝ : PG g;  i1 : ∀ (n : ℕ), ∃ C, ∀ (x : E), (1 + ‖x‖) ^ n * |f x| ≤ C
    --> i2 : ∀ (n : ℕ), ∃ C, ∀ (x : E), (1 + ‖x‖) ^ n * |g x| ≤ C
    --> ⊢ ∃ C, ∀ (x : E), (1 + ‖x‖) ^ n * |(fun x => f x + g x) x| ≤ C
    obtain ⟨C, h⟩ := i1 n; obtain ⟨C', h'⟩ := i2 n
    --> C : ℝ;  h : ∀ (x : E), (1 + ‖x‖) ^ n * |f x| ≤ C;  C' : ℝ;  h' : ∀ (x : E), (1 + ‖x‖) ^ n * |g x| ≤ C'
    refine ⟨C + C', fun x => ?_⟩
    --> x : E  ⊢ (1 + ‖x‖) ^ n * |(fun x => f x + g x) x| ≤ C + C'
    linarith [h x, h' x, mul_le_mul_of_nonneg_left (abs_add_le (f x) (g x)) (by positivity : 0 ≤ (1 + ‖x‖) ^ n)]
  | smul c _ i =>
    --> c : ℝ;  a✝ : PG f✝;  i : ∀ (n : ℕ), ∃ C, ∀ (x : E), (1 + ‖x‖) ^ n * |f✝ x| ≤ C
    --> ⊢ ∃ C, ∀ (x : E), (1 + ‖x‖) ^ n * |(fun x => c * f✝ x) x| ≤ C
    obtain ⟨C, h⟩ := i n
    --> C : ℝ;  h : ∀ (x : E), (1 + ‖x‖) ^ n * |f✝ x| ≤ C
    exact ⟨|c| * C, fun x => by rw [abs_mul, mul_left_comm]; gcongr; /-> x : E  ⊢ (1 + ‖x‖) ^ n * |f✝ x| ≤ C -/ exact h x⟩
  | @lin f l _ i =>
    --> l : E →L[ℝ] ℝ;  i : ∀ (n : ℕ), ∃ C, ∀ (x : E), (1 + ‖x‖) ^ n * |f x| ≤ C
    --> ⊢ ∃ C, ∀ (x : E), (1 + ‖x‖) ^ n * |(fun x => l x * f x) x| ≤ C
    obtain ⟨C, h⟩ := i (n + 1)
    --> C : ℝ;  h : ∀ (x : E), (1 + ‖x‖) ^ (n + 1) * |f x| ≤ C
    refine ⟨‖l‖ * C, fun x => ?_⟩
    --> x : E  ⊢ (1 + ‖x‖) ^ n * |(fun x => l x * f x) x| ≤ ‖l‖ * C
    have : |l x| ≤ ‖l‖ * (1 + ‖x‖) := (l.le_opNorm x).trans (by gcongr; /-> ⊢ ‖x‖ ≤ 1 + ‖x‖ -/ simp)
    calc _ ≤ (1 + ‖x‖) ^ n * (‖l‖ * (1 + ‖x‖) * |f x|) := by rw [abs_mul]; /-> ⊢ (1 + ‖x‖) ^ n * (|l x| * |f x|) ≤ (1 + ‖x‖) ^ n * (‖l‖ * (1 + ‖x‖) * |f x|) -/ gcongr
      _ = ‖l‖ * ((1 + ‖x‖) ^ (n + 1) * |f x|) := by ring
      _ ≤ _ := by gcongr; /-> ⊢ (1 + ‖x‖) ^ (n + 1) * |f x| ≤ C -/ exact h x

lemma PG.int {f : E → ℝ} (h : PG f) : Integrable f := by
  obtain ⟨C, hC⟩ := h.decay (Module.finrank ℝ E + 1)
  --> C : ℝ;  hC : ∀ (x : E), (1 + ‖x‖) ^ (Module.finrank ℝ E + 1) * |f x| ≤ C
  refine ((integrable_one_add_norm (r := (Module.finrank ℝ E + 1 : ℕ)) (by simp)).const_mul C).mono'
    h.smooth.continuous.aestronglyMeasurable (.of_forall fun x => ?_)
  --> x : E  ⊢ ‖f x‖ ≤ C * (1 + ‖x‖) ^ (-↑(Module.finrank ℝ E + 1))
  rw [rpow_neg (by positivity), rpow_natCast, ← div_eq_mul_inv, le_div_iff₀' (by positivity)]
  --> ⊢ (1 + ‖x‖) ^ (Module.finrank ℝ E + 1) * ‖f x‖ ≤ C
  exact hC x

lemma PG.l2 {f : E → ℝ} (h : PG f) : MemLp f 2 := by
  obtain ⟨C, hC⟩ := h.decay 0
  --> C : ℝ;  hC : ∀ (x : E), (1 + ‖x‖) ^ 0 * |f x| ≤ C
  rw [memLp_two_iff_integrable_sq h.int.1]
  --> ⊢ Integrable (fun x => f x ^ 2) volume
  simp only [sq]
  --> ⊢ Integrable (fun x => f x * f x) volume
  exact h.int.bdd_mul (c := C) h.int.1 (.of_forall fun x => by simpa using hC x)

lemma PG.h1 {f : E → ℝ} (h : PG f) : H1 f := ⟨h.smooth, h.l2, fun v => (h.der v).l2⟩

lemma gauss_int_pos (h1 : Symm B) (h2 : Coer B) : 0 < ∫ x, gauss B x :=
  integral_exp_pos (PG.gauss h1 h2).int

lemma second_moment {k : ι → ℝ} {d : ι → E} {lam : ℝ} (h1 : Symm B) (h2 : Coer B)
    (h3 : ∀ v, lam * B v v ≤ kq k d (B v)) (l : E →L[ℝ] ℝ) :
    2 * lam * ∫ x, l x * (l x * gauss B x) ≤ kq k d l * ∫ x, gauss B x := by
  have g := PG.gauss h1 h2
  --> g : PG (gauss B)
  obtain ⟨v, rfl⟩ : ∃ v, B v = l := by
    refine (LinearMap.injective_iff_surjective_of_finrank_eq_finrank (f := B.toLinearMap) ?_).1 ?_ l
    --> ⊢ Module.finrank ℝ E = Module.finrank ℝ (E →L[ℝ] ℝ)
    · rw [← (LinearMap.toContinuousLinearMap (𝕜 := ℝ) (E := E) (F' := ℝ)).finrank_eq]; /-> ⊢ Module.finrank ℝ E = Module.finrank ℝ (E →ₗ[ℝ] ℝ) -/ simp
    --> ⊢ Function.Injective ⇑↑B
    · obtain ⟨c, hc, h⟩ := h2
      --> c : ℝ;  hc : 0 < c;  h : ∀ (x : E), c * ‖x‖ ^ 2 ≤ (B x) x
      refine (injective_iff_map_eq_zero _).2 fun x hx => ?_
      --> x : E;  hx : ↑B x = 0  ⊢ x = 0
      have := h x
      --> this : c * ‖x‖ ^ 2 ≤ (B x) x
      rw [show B x = 0 from hx] at this
      --> this : c * ‖x‖ ^ 2 ≤ 0 x
      by_contra hn
      --> hn : ¬x = 0  ⊢ False
      exact absurd this (not_le.2 (mul_pos hc (pow_pos (norm_pos_iff.2 hn) 2)))
  --> ⊢ 2 * lam * ∫ (x : E), (B v) x * ((B v) x * gauss B x) ≤ kq k d (B v) * ∫ (x : E), gauss B x
  have := parts v (B v).contDiff (gauss_smooth B) (by rw [D_lin]; exact (g.smul _).int) ((g.der v).lin _).int (g.lin _).int
  --> this : ∫ (x : E), (B v) x * D v (gauss B) x = -∫ (x : E), D v (⇑(B v)) x * gauss B x
  simp only [D_gauss h1, D_lin, mul_left_comm _ (-2 : ℝ), integral_const_mul] at this
  --> this : -2 * ∫ (a : E), (B v) a * ((B v) a * gauss B a) = -((B v) v * ∫ (a : E), gauss B a)
  have h := mul_le_mul_of_nonneg_right (h3 v) (gauss_int_pos h1 h2).le
  --> h : lam * (B v) v * ∫ (x : E), gauss B x ≤ kq k d (B v) * ∫ (x : E), gauss B x
  refine le_trans (le_of_eq ?_) h
  --> ⊢ 2 * lam * ∫ (x : E), (B v) x * ((B v) x * gauss B x) = lam * (B v) v * ∫ (x : E), gauss B x
  linear_combination (-lam) * this

def rot (θ : ℝ) : (E × E) ≃L[ℝ] E × E := LinearEquiv.toContinuousLinearEquiv
  { toFun := fun z => (cos θ • z.1 + sin θ • z.2, -sin θ • z.1 + cos θ • z.2)
    invFun := fun z => (cos θ • z.1 - sin θ • z.2, sin θ • z.1 + cos θ • z.2)
    map_add' := fun x y => by ext <;> simp <;> module
    map_smul' := fun x y => by ext <;> simp <;> module
    left_inv := fun z => by ext <;> dsimp only <;> match_scalars <;> nlinarith [sin_sq_add_cos_sq θ]
    right_inv := fun z => by ext <;> dsimp only <;> match_scalars <;> nlinarith [sin_sq_add_cos_sq θ] }

lemma rot_apply (θ : ℝ) (z : E × E) : rot θ z = (cos θ • z.1 + sin θ • z.2, -sin θ • z.1 + cos θ • z.2) := rfl

lemma sq_diff_le {f g : ℝ → ℝ} (h : ∀ t, HasDerivAt f (g t) t) (hg : Continuous g) {T : ℝ} (hT : 0 < T) :
    (f T - f 0) ^ 2 ≤ T * ∫ t in Set.Ioc 0 T, g t ^ 2 := …  -- left out, as it's proved elsewhere

/-- Poincaré's inequality for a Gaussian, by Maurey and Pisier's rotation. -/
theorem poincare {k : ι → ℝ} {d : ι → E} {lam : ℝ} (h1 : Symm B) (h2 : Coer B) (h0 : 0 ≤ lam)
    (h3 : ∀ v, lam * B v v ≤ kq k d (B v)) {f : E → ℝ} (f1 : ContDiff ℝ ∞ f) (f2 : HasCompactSupport f) :
    1.6 * lam * ((∫ x, gauss B x * f x ^ 2) - (∫ x, gauss B x * f x) ^ 2 / ∫ x, gauss B x) ≤
      ∫ x, gauss B x * kq k d (fderiv ℝ f x) := by
  have g := PG.gauss h1 h2
  --> g : PG (gauss B)
  have Z := gauss_int_pos h1 h2
  --> Z : 0 < ∫ (x : E), gauss B x
  have fc := f1.continuous
  --> fc : Continuous[PseudoMetricSpace.toUniformSpace.toTopologicalSpace, _] f
  have fd := f1.continuous_fderiv (by simp)
  --> fd : Continuous[PseudoMetricSpace.toUniformSpace.toTopologicalSpace, _] (fderiv ℝ f)
  let G : E × E → ℝ := fun z => gauss B z.1 * gauss B z.2
  have G0 : ∀ z, 0 ≤ G z := fun z => (mul_pos (gauss_pos _ _) (gauss_pos _ _)).le
  have Gr : ∀ θ z, G (rot θ z) = G z := by
    intro θ z
    --> θ : ℝ;  z : E × E
    simp only [G, gauss, rot_apply, ← exp_add]; congr 1; simp
    --> ⊢ -(sin θ * (cos θ * (B z.2) z.1 + sin θ * (B z.2) z.2)) + -(cos θ * (cos θ * (B z.1) z.1 + sin θ * (B z.1) z.2)) + (-(cos θ * (-(sin θ * (B z.2) z.1) + cos θ * (B z.2) z.2)) + sin θ * (-(sin θ * (B z.1) z.1) + cos θ * (B z.1) z.2)) = -(B z.1) z.1 + -(B z.2) z.2
    linear_combination (-B z.1 z.1 - B z.2 z.2) * sin_sq_add_cos_sq θ
  let Φ : E × E → ℝ := fun z => G z * fderiv ℝ f z.1 z.2 ^ 2
  have Φ0 : ∀ z, 0 ≤ Φ z := fun z => mul_nonneg (G0 z) (sq_nonneg _)
  have Φc : Continuous Φ := by simp only [Φ, G]; /-> ⊢ Continuous[instTopologicalSpaceProd, _] fun z => gauss B z.1 * gauss B z.2 * (fderiv ℝ f z.1) z.2 ^ 2 -/ fun_prop
  have Φe : ∀ x y, Φ (x, y) = gauss B x * (fderiv ℝ f x y * (fderiv ℝ f x y * gauss B y)) := fun x y => by
    --> x y : E  ⊢ Φ (x, y) = gauss B x * ((fderiv ℝ f x) y * ((fderiv ℝ f x) y * gauss B y))
    simp only [Φ, G]; /-> ⊢ gauss B x * gauss B y * (fderiv ℝ f x) y ^ 2 = gauss B x * ((fderiv ℝ f x) y * ((fderiv ℝ f x) y * gauss B y)) -/ ring
  rcases h0.eq_or_lt with rfl | h0
  --> h0 : 0 ≤ 0;  h3 : ∀ (v : E), 0 * (B v) v ≤ kq k d (B v)  ⊢ 1.6 * 0 * … ≤ …
  · have : 0 ≤ ∫ x, gauss B x * kq k d (fderiv ℝ f x) := integral_nonneg fun x =>
      mul_nonneg (gauss_pos _ _).le (nonneg_of_mul_nonneg_left (by simpa using second_moment h1 h2 h3 _) Z)
    simpa using this
  --> h0 : 0 < lam
  have i0 : Integrable fun x => gauss B x * kq k d (fderiv ℝ f x) := int_test f2 (by fun_prop) (by simp +contextual)
  have Φb : ∀ x, ∫ y, Φ (x, y) ≤ (∫ x, gauss B x) / (2 * lam) * (gauss B x * kq k d (fderiv ℝ f x)) := by
    intro x
    --> x : E
    simp only [Φe, integral_const_mul]
    --> ⊢ gauss B x * ∫ (a : E), (fderiv ℝ f x) a * ((fderiv ℝ f x) a * gauss B a) ≤ …
    rw [div_mul_eq_mul_div, le_div_iff₀ (by positivity)]
    --> ⊢ (gauss B x * …) * (2 * lam) ≤ (∫ (x : E), gauss B x) * (gauss B x * kq k d (fderiv ℝ f x))
    linarith [mul_le_mul_of_nonneg_left (second_moment h1 h2 h3 (fderiv ℝ f x)) (gauss_pos B x).le]
  have Φi : Integrable Φ (volume.prod volume) := by
    refine (integrable_prod_iff Φc.aestronglyMeasurable).2 ⟨.of_forall fun x => ?_, ?_⟩
    --> x : E  ⊢ Integrable (fun y => Φ (x, y)) volume
    · simp only [Φe]; /-> ⊢ Integrable (fun y => gauss B x * ((fderiv ℝ f x) y * ((fderiv ℝ f x) y * gauss B y))) volume -/ exact (((g.lin _).lin _).smul _).int
    --> ⊢ Integrable (fun x => ∫ (y : E), ‖Φ (x, y)‖) volume
    · simp only [norm_of_nonneg (Φ0 _)]
      --> ⊢ Integrable (fun x => ∫ (y : E), Φ (x, y)) volume
      exact (i0.const_mul _).mono' Φc.aestronglyMeasurable.integral_prod_right'
        (.of_forall fun x => (norm_of_nonneg (integral_nonneg fun y => Φ0 _)).trans_le (Φb x))
  have s1 : ∫ z, Φ z ≤ (∫ x, gauss B x) / (2 * lam) * ∫ x, gauss B x * kq k d (fderiv ℝ f x) := by
    rw [Measure.volume_eq_prod, integral_prod _ Φi, ← integral_const_mul]
    --> ⊢ ∫ (x : E) (y : E), Φ (x, y) ≤ ∫ (a : E), (∫ (x : E), gauss B x) / (2 * lam) * (gauss B a * kq k d (fderiv ℝ f a))
    exact integral_mono Φi.integral_prod_left (i0.const_mul _) Φb
  have Φr : ∀ θ, ∫ z, Φ (rot θ z) = ∫ z, Φ z := by
    intro θ
    --> θ : ℝ
    obtain ⟨c, -, hc, -⟩ := haar_equiv (rot (E := E) θ)
    --> c : ℝ;  hc : ∀ (f : E × E → ℝ), ∫ (x : E × E), f ((rot θ) x) = c * ∫ (y : E × E), f y
    have := hc G
    --> this : ∫ (x : E × E), G ((rot θ) x) = c * ∫ (y : E × E), G y
    simp only [Gr] at this
    --> this : ∫ (x : E × E), G x = c * ∫ (x : E × E), G x
    have p : ∫ z, G z ≠ 0 := by
      rw [Measure.volume_eq_prod, integral_prod_mul (gauss B) (gauss B)]; /-> ⊢ (∫ (x : E), gauss B x) * ∫ (y : E), gauss B y ≠ 0 -/ positivity
    rw [hc, (mul_eq_right₀ p).1 this.symm, one_mul]
  have I : Integrable (fun p : ℝ × (E × E) => Φ (rot p.1 p.2)) ((volume.restrict (Set.Ioc 0 (π / 2))).prod volume) := by
    refine (integrable_prod_iff (Continuous.aestronglyMeasurable (by simp only [rot_apply]; fun_prop))).2
      ⟨.of_forall fun θ => ?_, ?_⟩
    --> θ : ℝ  ⊢ Integrable (fun y => Φ ((rot (θ, y).1) (θ, y).2)) volume
    · obtain ⟨c, -, -, hc⟩ := haar_equiv (rot (E := E) θ); /-> c : ℝ;  hc : ∀ (f : E × E → ℝ), Integrable f volume → Integrable (fun x => f ((rot θ) x)) volume -/ exact hc Φ Φi
    --> ⊢ Integrable (fun x => ∫ (y : E × E), ‖Φ ((rot (x, y).1) (x, y).2)‖) (volume.restrict (Set.Ioc 0 (π / 2)))
    · simp only [norm_of_nonneg (Φ0 _), Φr]; /-> ⊢ Integrable (fun x => ∫ (z : E × E), Φ z) (volume.restrict (Set.Ioc 0 (π / 2))) -/ exact integrable_const _
  have s2 : ∫ z, G z * (f z.2 - f z.1) ^ 2 ≤ π / 2 * (π / 2 * ∫ z, Φ z) := by
    have e := integral_integral_swap (f := fun θ z => Φ (rot θ z)) I
    --> e : ∫ (x : ℝ) in Set.Ioc 0 (π / 2), ∫ (y : E × E), Φ ((rot x) y) ∂volume ∂volume = ∫ (y : E × E), ∫ (x : ℝ) in Set.Ioc 0 (π / 2), Φ ((rot x) y) ∂volume ∂volume
    simp only [Φr, integral_const, measureReal_restrict_apply_univ, volume_real_Ioc_of_le pi_div_two_pos.le,
      sub_zero, smul_eq_mul] at e
    --> e : π / 2 * ∫ (z : E × E), Φ z = ∫ (y : E × E), ∫ (x : ℝ) in Set.Ioc 0 (π / 2), Φ ((rot x) y) ∂volume ∂volume
    rw [e, ← integral_const_mul]
    --> ⊢ … ≤ ∫ (a : E × E), π / 2 * ∫ (x : ℝ) in Set.Ioc 0 (π / 2), Φ ((rot x) a) ∂volume ∂volume
    refine integral_mono_of_nonneg (.of_forall fun z => mul_nonneg (G0 z) (sq_nonneg _))
      (I.integral_prod_right.const_mul _) (.of_forall fun z => ?_)
    --> z : E × E  ⊢ (fun z => G z * (f z.2 - f z.1) ^ 2) z ≤ (fun a => …) z
    have := sq_diff_le (f := fun θ => f (rot θ z).1) (g := fun θ => fderiv ℝ f (rot θ z).1 (rot θ z).2)
      (fun θ => (f1.differentiable (by simp) _).hasFDerivAt.comp_hasDerivAt θ
        (((hasDerivAt_cos θ).smul_const z.1).add ((hasDerivAt_sin θ).smul_const z.2)))
      (by simp only [rot_apply]; fun_prop) pi_div_two_pos
    --> this : (f ((rot (π / 2)) z).1 - f ((rot 0) z).1) ^ 2 ≤ π / 2 * ∫ (t : ℝ) in Set.Ioc 0 (π / 2), (fderiv ℝ f ((rot t) z).1) ((rot t) z).2 ^ 2
    simp only [Φ, Gr, integral_const_mul]
    --> ⊢ G z * (f z.2 - f z.1) ^ 2 ≤ π / 2 * (G z * ∫ (a : ℝ) in Set.Ioc 0 (π / 2), (fderiv ℝ f ((rot a) z).1) ((rot a) z).2 ^ 2 ∂volume)
    rw [mul_left_comm]
    --> ⊢ G z * (f z.2 - f z.1) ^ 2 ≤ G z * (π / 2 * …)
    refine mul_le_mul_of_nonneg_left (le_trans (le_of_eq ?_) this) (G0 z)
    --> ⊢ (f z.2 - f z.1) ^ 2 = (f ((rot (π / 2)) z).1 - f ((rot 0) z).1) ^ 2
    simp [rot_apply]
  have i1 : Integrable fun x => gauss B x * f x := int_test f2 (by fun_prop) (by simp +contextual)
  have i2 : Integrable fun x => gauss B x * f x ^ 2 := int_test f2 (by fun_prop) (by simp +contextual)
  rw [int_comb3 (E := E × E) (g.int.mul_prod i2) (i2.mul_prod g.int) (i1.mul_prod i1) 1 1 (-2) (fun z => by simp only [G]; ring)] at s2
  --> s2 : ((1 * ∫ (x : E × E), gauss B x.1 * (gauss B x.2 * f x.2 ^ 2)) + 1 * ∫ (x : E × E), gauss B x.1 * f x.1 ^ 2 * gauss B x.2) + -2 * ∫ (x : E × E), gauss B x.1 * f x.1 * (gauss B x.2 * f x.2) ≤ …
  have p : 0 ≤ ∫ z, Φ z := integral_nonneg Φ0
  generalize ∫ z, Φ z = P at s1 s2 p
  --> P : ℝ;  s1 : P ≤ (∫ (x : E), gauss B x) / (2 * lam) * ∫ (x : E), gauss B x * kq k d (fderiv ℝ f x)
  --> s2 : … ≤ π / 2 * (π / 2 * P);  p : 0 ≤ P
  rw [Measure.volume_eq_prod, integral_prod_mul (gauss B) (fun x => gauss B x * f x ^ 2),
    integral_prod_mul (fun x => gauss B x * f x ^ 2) (gauss B),
    integral_prod_mul (fun x => gauss B x * f x) (fun x => gauss B x * f x)] at s2
  --> s2 : 1 * ((∫ (x : E), gauss B x) * ∫ (y : E), gauss B y * f y ^ 2) + 1 * ((∫ (x : E), gauss B x * f x ^ 2) * ∫ (y : E), gauss B y) + -2 * ((∫ (x : E), gauss B x * f x) * ∫ (y : E), gauss B y * f y) ≤ π / 2 * (π / 2 * P)
  rw [div_mul_eq_mul_div, le_div_iff₀ (by positivity)] at s1
  --> s1 : P * (2 * lam) ≤ (∫ (x : E), gauss B x) * ∫ (x : E), gauss B x * kq k d (fderiv ℝ f x)
  have hπ : π ^ 2 ≤ 10 := by nlinarith [pi_lt_d2, pi_pos]
  have s3 := s2.trans (show _ ≤ 2.5 * P by nlinarith)
  --> s3 : 1 * ((∫ (x : E), gauss B x) * ∫ (y : E), gauss B y * f y ^ 2) + 1 * ((∫ (x : E), gauss B x * f x ^ 2) * ∫ (y : E), gauss B y) + -2 * ((∫ (x : E), gauss B x * f x) * ∫ (y : E), gauss B y * f y) ≤ 2.5 * P
  rw [sub_div' Z.ne', ← mul_div_assoc, div_le_iff₀ Z]
  --> ⊢ 1.6 * lam * (((∫ (x : E), gauss B x * f x ^ 2) * ∫ (x : E), gauss B x) - (∫ (x : E), gauss B x * f x) ^ 2) ≤ (∫ (x : E), gauss B x * kq k d (fderiv ℝ f x)) * ∫ (x : E), gauss B x
  linarith [mul_le_mul_of_nonneg_left s3 h0.le]

/-- A positive function that is a supersolution, apart from a Gaussian sink, leaves room for one eigenvalue below `ρ`. -/
theorem gap_of_super {k : ι → ℝ} {d : ι → E} {lam ρ : ℝ} {V φ : E → ℝ} (hk : ∀ i, 0 ≤ k i) (hV : Pot V)
    (h1 : Symm B) (h2 : Coer B) (h0 : 0 ≤ lam) (h3 : ∀ v, lam * B v v ≤ kq k d (B v))
    (φs : ContDiff ℝ ∞ φ) (φ0 : ∀ x, 0 < φ x) (φ1 : ∀ x, φ x ≤ 1) (φ2 : ∀ x, gauss B x ≤ φ x ^ 2)
    (hφ : ∀ x, 0 ≤ lap k d φ x + (V x - ρ) * φ x + 1.6 * lam * gauss B x) :
    ∃ C χ, MemLp χ 2 ∧ ∀ u, ContDiff ℝ ∞ u → HasCompactSupport u → Gap k d V ρ (lam * C) χ u := by
  have φc := φs.continuous
  --> φc : Continuous[PseudoMetricSpace.toUniformSpace.toTopologicalSpace, _] φ
  have φn := fun x => (φ0 x).ne'
  --> φn : ∀ (x : E), φ x ≠ 0
  have Vc := hV.1
  --> Vc : Continuous[PseudoMetricSpace.toUniformSpace.toTopologicalSpace, _] V
  refine ⟨1.6 / ∫ x, gauss B x, fun x => gauss B x / φ x, ?_, fun u u1 u2 => ?_⟩
  --> ⊢ MemLp (fun x => gauss B x / φ x) 2 volume
  · have c : Continuous fun x => gauss B x / φ x := (gauss_cont B).div φc φn
    rw [memLp_two_iff_integrable_sq c.aestronglyMeasurable]
    --> ⊢ Integrable (fun x => (gauss B x / φ x) ^ 2) volume
    refine (PG.gauss h1 h2).int.mono' (c.pow 2).aestronglyMeasurable (.of_forall fun x => ?_)
    --> x : E  ⊢ ‖(gauss B x / φ x) ^ 2‖ ≤ gauss B x
    rw [norm_of_nonneg (sq_nonneg _), div_pow, div_le_iff₀ (pow_pos (φ0 x) 2), sq]
    --> ⊢ gauss B x * gauss B x ≤ gauss B x * φ x ^ 2
    exact mul_le_mul_of_nonneg_left (φ2 x) (gauss_pos B x).le
  --> u : E → ℝ;  u1 : ContDiff ℝ ∞ u;  u2 : HasCompactSupport u
  --> ⊢ Gap k d V ρ (lam * (1.6 / ∫ (x : E), gauss B x)) (fun x => gauss B x / φ x) u
  obtain ⟨f, f1, f2, rfl⟩ : ∃ f : E → ℝ, ContDiff ℝ ∞ f ∧ HasCompactSupport f ∧ u = fun x => φ x * f x :=
    ⟨fun x => u x * (φ x)⁻¹, u1.mul (φs.inv φn), u2.mul_right, by ext x; have := φn x; /-> x : E;  this : φ x ≠ 0  ⊢ u x = φ x * (fun x => u x * (φ x)⁻¹) x -/ field_simp⟩
  --> ⊢ Gap k d V ρ (lam * (1.6 / ∫ (x : E), gauss B x)) (fun x => gauss B x / φ x) fun x => φ x * f x
  have fc := f1.continuous
  --> fc : Continuous[PseudoMetricSpace.toUniformSpace.toTopologicalSpace, _] f
  have fd := f1.continuous_fderiv (by simp)
  --> fd : Continuous[PseudoMetricSpace.toUniformSpace.toTopologicalSpace, _] (fderiv ℝ f)
  have dc := fun v => (D_smooth φs v).continuous
  --> dc : ∀ (v : E), Continuous[PseudoMetricSpace.toUniformSpace.toTopologicalSpace, _] (D v φ)
  have dfc := fun v => (D_smooth f1 v).continuous
  --> dfc : ∀ (v : E), Continuous[PseudoMetricSpace.toUniformSpace.toTopologicalSpace, _] (D v f)
  have ddc := fun v => (D_smooth (D_smooth φs v) v).continuous
  --> ddc : ∀ (v : E), Continuous[PseudoMetricSpace.toUniformSpace.toTopologicalSpace, _] (D v (D v φ))
  have lc : Continuous (lap k d φ) := continuous_finsetSum _ fun i _ => continuous_const.mul (ddc _)
  let w : E → ℝ := fun x => φ x * (f x * f x)
  have ws : ContDiff ℝ ∞ w := φs.mul (f1.mul f1)
  have wd : ∀ v x, D v w x = (2 * φ x * D v f x + D v φ x * f x) * f x := fun v x => by
    --> v x : E  ⊢ D v w x = (2 * φ x * D v f x + D v φ x * f x) * f x
    rw [D_mul φs (f1.mul f1), D_mul f1 f1]; /-> ⊢ (fun x => φ x * (fun x => f x * D v f x + D v f x * f x) x + D v φ x * (f x * f x)) x = … -/ ring
  have j1 : ∀ v, Integrable fun x => D v w x * D v φ x := fun v =>
    int_test f2 ((D_smooth ws v).continuous.mul (dc v)) (by simp +contextual [wd])
  have gr := green k d ws φs j1 (fun v => int_test f2 (ws.continuous.mul (ddc v)) (by simp +contextual [w]))
    (fun v => int_test f2 (ws.continuous.mul (dc v)) (by simp +contextual [w]))
  --> gr : ∫ (x : E), w x * lap k d φ x = ∑ i, k i * ∫ (x : E), D (d i) w x * D (d i) φ x
  simp only [← integral_const_mul] at gr
  --> gr : ∫ (x : E), w x * lap k d φ x = ∑ x, ∫ (a : E), k x * (D (d x) w a * D (d x) φ a)
  rw [← integral_finsetSum _ fun i _ => (j1 _).const_mul _] at gr
  --> gr : ∫ (x : E), w x * lap k d φ x = ∫ (a : E), ∑ i, k i * (D (d i) w a * D (d i) φ a)
  have i1 : Integrable fun x => ∑ i, k i * (D (d i) w x * D (d i) φ x) := integrable_finsetSum _ fun i _ => (j1 _).const_mul _
  have i2 : Integrable fun x => w x * lap k d φ x := int_test f2 (ws.continuous.mul lc) (by simp +contextual [w])
  have i3 : Integrable fun x => φ x ^ 2 * kq k d (fderiv ℝ f x) + w x * (lap k d φ x + V x * φ x) :=
    int_test f2 (by simp only [w]; fun_prop) (by simp +contextual [w])
  have i4 : Integrable fun x => gauss B x * kq k d (fderiv ℝ f x) := int_test f2 (by fun_prop) (by simp +contextual)
  have i5 : Integrable fun x => gauss B x * f x ^ 2 := int_test f2 (by fun_prop) (by simp +contextual)
  have i6 : Integrable fun x => (φ x * f x) ^ 2 := int_test f2 (by fun_prop) (by simp +contextual)
  have e1 : ∀ x, kq k d (fderiv ℝ (fun x => φ x * f x) x) =
      φ x ^ 2 * kq k d (fderiv ℝ f x) + ∑ i, k i * (D (d i) w x * D (d i) φ x) := by
    intro x
    --> x : E
    change ∑ i, k i * D (d i) (fun x => φ x * f x) x ^ 2 = φ x ^ 2 * ∑ i, k i * D (d i) f x ^ 2 + _
    --> ⊢ ∑ i, k i * D (d i) (fun x => φ x * f x) x ^ 2 = φ x ^ 2 * ∑ i, k i * D (d i) f x ^ 2 + …
    simp only [Finset.mul_sum, ← Finset.sum_add_distrib, wd, D_mul φs f1]
    --> ⊢ ∑ x_1, k x_1 * (φ x * D (d x_1) f x + D (d x_1) φ x * f x) ^ 2 = ∑ x_1, (φ x ^ 2 * (k x_1 * D (d x_1) f x ^ 2) + k x_1 * ((2 * φ x * D (d x_1) f x + D (d x_1) φ x * f x) * f x * D (d x_1) φ x))
    exact Finset.sum_congr rfl fun i _ => by ring
  have e2 : ∀ x, gauss B x / φ x * (φ x * f x) = gauss B x * f x := fun x => by have := φn x; /-> x : E;  this : φ x ≠ 0  ⊢ gauss B x / φ x * (φ x * f x) = gauss B x * f x -/ field_simp
  rw [Gap, ← Qf_eq k d hV (H1.test u1 u2), int_comb3 (u := fun x => kq k d _ + _) i1 i2 i3 1 (-1) 1 (fun x => by rw [e1]; ring), gr]
  --> ⊢ ρ * ∫ (x : E), (φ x * f x) ^ 2 ≤ (((1 * ∫ (x : E), ∑ i, k i * (D (d i) w x * D (d i) φ x)) + -1 * ∫ (a : E), ∑ i, k i * (D (d i) w a * D (d i) φ a)) + 1 * ∫ (x : E), φ x ^ 2 * kq k d (fderiv ℝ f x) + w x * (lap k d φ x + V x * φ x)) + lam * (1.6 / ∫ (x : E), gauss B x) * (∫ (x : E), gauss B x / φ x * (φ x * f x)) ^ 2
  simp only [e2]
  --> ⊢ ρ * ∫ (x : E), (φ x * f x) ^ 2 ≤ … + lam * (1.6 / ∫ (x : E), gauss B x) * (∫ (x : E), gauss B x * f x) ^ 2
  have m := integral_mono (f := fun x => 1 * (gauss B x * kq k d (fderiv ℝ f x)) + -(1.6 * lam) * (gauss B x * f x ^ 2) +
    ρ * (φ x * f x) ^ 2) (((i4.const_mul _).add (i5.const_mul _)).add (i6.const_mul _)) i3 fun x => by
      --> x : E
      --> ⊢ (fun x => 1 * (gauss B x * kq k d (fderiv ℝ f x)) + -(1.6 * lam) * (gauss B x * f x ^ 2) + ρ * (φ x * f x) ^ 2) x ≤ …
      simp only [w]
      --> ⊢ … ≤ φ x ^ 2 * kq k d (fderiv ℝ f x) + φ x * (f x * f x) * (lap k d φ x + V x * φ x)
      linarith [mul_le_mul_of_nonneg_right (φ2 x) (kq_nonneg hk d (fderiv ℝ f x)),
        mul_nonneg (mul_nonneg (φ0 x).le (sq_nonneg (f x))) (hφ x),
        mul_le_mul_of_nonneg_right (φ1 x) (mul_nonneg (mul_nonneg h0 (gauss_pos B x).le) (sq_nonneg (f x)))]
  --> m : ∫ (x : E), 1 * (gauss B x * kq k d (fderiv ℝ f x)) + -(1.6 * lam) * (gauss B x * f x ^ 2) + ρ * (φ x * f x) ^ 2 ≤ ∫ (x : E), φ x ^ 2 * kq k d (fderiv ℝ f x) + w x * (lap k d φ x + V x * φ x)
  rw [int_comb3 i4 i5 i6 _ _ _ fun _ => rfl] at m
  --> m : ((1 * ∫ (x : E), gauss B x * kq k d (fderiv ℝ f x)) + -(1.6 * lam) * ∫ (x : E), gauss B x * f x ^ 2) + ρ * ∫ (x : E), (φ x * f x) ^ 2 ≤ …
  have p := poincare h1 h2 h0 h3 f1 f2
  --> p : 1.6 * lam * ((∫ (x : E), gauss B x * f x ^ 2) - (∫ (x : E), gauss B x * f x) ^ 2 / ∫ (x : E), gauss B x) ≤ ∫ (x : E), gauss B x * kq k d (fderiv ℝ f x)
  simp only [div_eq_mul_inv] at p ⊢
  --> p : 1.6 * lam * ((∫ (x : E), gauss B x * f x ^ 2) - (∫ (x : E), gauss B x * f x) ^ 2 * (∫ (x : E), gauss B x)⁻¹) ≤ …
  --> ⊢ ρ * ∫ (x : E), (φ x * f x) ^ 2 ≤ … + lam * (1.6 * (∫ (x : E), gauss B x)⁻¹) * (∫ (x : E), gauss B x * f x) ^ 2
  linarith

end Hyp
end

/-! # Part C. The deuteron and the hypertriton in relative coordinates -/
noncomputable section
open Real Filter Topology Numerics
open scoped ContDiff
namespace Hyp

abbrev E6 := Space × Space

def ee (k : Fin 3) : Space := EuclideanSpace.single k 1
def kD (_ : Fin 3) : ℝ := KN
def kT (i : Fin 3 × Fin 3) : ℝ := ![KN / 2, KN / 2, KL / 2] i.1
def dT (i : Fin 3 × Fin 3) : E6 := ![(ee i.2, 0), (0, ee i.2), (-ee i.2, -ee i.2)] i.1
def sA (z : E6) : ℝ := ‖z.1 - z.2‖ ^ 2
def sB (z : E6) : ℝ := ‖z.1‖ ^ 2
def sC (z : E6) : ℝ := ‖z.2‖ ^ 2
def VT (z : E6) : ℝ := -66.92 * exp (-0.415 * sA z) + -depth * exp (-wL * sB z) + -depth * exp (-wL * sC z)

lemma KN_pos : 0 < KN := by unfold KN; /-> ⊢ 0 < 197.327 ^ 2 / 938.92 -/ positivity
lemma KL_pos : 0 < KL := by unfold KL heavy; /-> ⊢ 0 < 197.327 ^ 2 / 1115.68 -/ positivity
lemma wL_pos : 0 < wL := by unfold wL reach; /-> ⊢ 0 < 1 / 1 ^ 2 -/ positivity
lemma shift_pos (e : ℕ) : 0 < shift e := by unfold shift; split_ifs; norm_num; /-> h✝ : ¬e = 0  ⊢ 0 < wL -/ exact wL_pos
lemma kT_nonneg (i) : 0 ≤ kT i := by
  have := KN_pos; have := KL_pos
  --> this✝ : 0 < KN;  this : 0 < KL
  obtain ⟨i, j⟩ := i; /-> i j : Fin 3  ⊢ 0 ≤ kT (i, j) -/ fin_cases i <;> simp [kT] <;> positivity
lemma massN : massOf 938.92 = 1 / KN := by norm_num [massOf, KN]
lemma massL : massOf hyperonMass = 1 / KL := by norm_num [massOf, KL, heavy, hyperonMass]
lemma force_eq (r : Space) : hyperonForce r = -depth * exp (-wL * ‖r‖ ^ 2) := by
  have h1 : hyperonDepth = depth := by norm_num [hyperonDepth, depth]
  have h2 : hyperonRange = reach := by norm_num [hyperonRange, reach]
  rw [hyperonForce, h1, h2, wL]; congr 2; /-> ⊢ -(‖r‖ / reach) ^ 2 = -(1 / reach ^ 2) * ‖r‖ ^ 2 -/ ring

section
variable {E : Type} [NormedAddCommGroup E] [NormedSpace ℝ E]

lemma Pot.exp {s : E → ℝ} (hs : Continuous s) (h0 : ∀ x, 0 ≤ s x) (c : ℝ) {w : ℝ} (hw : 0 < w) :
    Pot fun x => c * exp (-w * s x) :=
  ⟨by fun_prop, |c|, fun x => by
    --> ⊢ |(fun x => c * rexp (-w * s x)) x| ≤ |c|
    rw [abs_mul, abs_exp]; /-> ⊢ |c| * rexp (-w * s x) ≤ |c| -/ exact mul_le_of_le_one_right (abs_nonneg _) (exp_le_one_iff.2 (by nlinarith [h0 x]))⟩

lemma Pot.add {V W : E → ℝ} (h : Pot V) (h' : Pot W) : Pot fun x => V x + W x := by
  obtain ⟨c, M, h⟩ := h; obtain ⟨c', M', h'⟩ := h'
  --> c : Continuous[PseudoMetricSpace.toUniformSpace.toTopologicalSpace, _] V;  M : ℝ
  --> h : ∀ (x : E), |V x| ≤ M;  c' : Continuous[PseudoMetricSpace.toUniformSpace.toTopologicalSpace, _] W
  --> M' : ℝ;  h' : ∀ (x : E), |W x| ≤ M'
  exact ⟨c.add c', M + M', fun x => (abs_add_le _ _).trans (add_le_add (h x) (h' x))⟩

def bil (L : E →L[ℝ] Space) : E →L[ℝ] E →L[ℝ] ℝ :=
  ContinuousLinearMap.bilinearComp (innerSL ℝ : Space →L[ℝ] Space →L[ℝ] ℝ) L L

lemma bil_apply (L : E →L[ℝ] Space) (x y : E) : bil L x y = inner ℝ (L x) (L y) := rfl
end

@[fun_prop] lemma sA_cont : Continuous sA := by unfold sA; /-> ⊢ Continuous fun z => ‖z.1 - z.2‖ ^ 2 -/ fun_prop
@[fun_prop] lemma sB_cont : Continuous sB := by unfold sB; /-> ⊢ Continuous fun z => ‖z.1‖ ^ 2 -/ fun_prop
@[fun_prop] lemma sC_cont : Continuous sC := by unfold sC; /-> ⊢ Continuous fun z => ‖z.2‖ ^ 2 -/ fun_prop

lemma potD : Pot nucleonForce := Pot.exp (by fun_prop) (fun x => sq_nonneg ‖x‖) _ (by norm_num)
lemma potT : Pot VT :=
  ((Pot.exp sA_cont (fun _ => sq_nonneg _) _ (by norm_num)).add (Pot.exp sB_cont (fun _ => sq_nonneg _) _ wL_pos)).add
    (Pot.exp sC_cont (fun _ => sq_nonneg _) _ wL_pos)

lemma reduceD (e : ℝ) : EnergyAtLeast 2 ![massOf 938.92, massOf 938.92] (fun x => nucleonForce (x 0 - x 1)) e ↔
    Bnd (kq kD ee) nucleonForce e := by
  have := KN_pos
  --> this : 0 < KN
  let L : (Fin 2 → Space) ≃L[ℝ] Space × Space := LinearEquiv.toContinuousLinearEquiv
    { toFun := fun x => ((1 / 2 : ℝ) • (x 0 + x 1), x 0 - x 1)
      invFun := fun z => ![z.1 + (1 / 2 : ℝ) • z.2, z.1 - (1 / 2 : ℝ) • z.2]
      map_add' := fun x y => by refine Prod.ext ?_ ?_ <;> simp <;> module
      map_smul' := fun x y => by refine Prod.ext ?_ ?_ <;> simp <;> module
      left_inv := fun z => by funext i; /-> z : Fin 2 → Space;  i : Fin (Nat.succ 1)  ⊢ (fun z => ![z.1 + (1 / 2) • z.2, z.1 - (1 / 2) • z.2]) ((fun x => ((1 / 2) • (x 0 + x 1), x 0 - x 1)) z) i = z i -/ fin_cases i <;> simp <;> module
      right_inv := fun z => by refine Prod.ext ?_ ?_ <;> simp <;> module }
  have hL : ∀ x, L x = ((1 / 2 : ℝ) • (x 0 + x 1), x 0 - x 1) := fun _ => rfl
  rw [← Bnd.prod (k0 := fun _ => KN / 4) (fun _ => by positivity) ee kD ee potD.1]
  --> ⊢ … ↔ Bnd (fun l => kq (fun x => KN / 4) ee (l ∘SL ContinuousLinearMap.inl ℝ Space Space) + kq kD ee (l ∘SL ContinuousLinearMap.inr ℝ Space Space)) (fun z => nucleonForce z.2) e
  refine (Bnd.transfer L (q' := fun l => ∑ i, ∑ k, l (Pi.single i (ee k)) ^ 2 / (2 * ![massOf 938.92, massOf 938.92] i))
    (V' := fun x => nucleonForce (x 0 - x 1)) (fun l => ?_) (fun _ => rfl)).symm
  --> l : Space × Space →L[ℝ] ℝ
  --> ⊢ … = ∑ i, ∑ k, (l ∘SL ↑L) (Pi.single i (ee k)) ^ 2 / (2 * ![massOf 938.92, massOf 938.92] i)
  have h0 : ∀ v, L (Pi.single 0 v) = (1 / 2 : ℝ) • (v, 0) + (0, v) := fun v => by simp [hL]
  have h1 : ∀ v, L (Pi.single 1 v) = (1 / 2 : ℝ) • (v, 0) - (0, v) := fun v => by simp [hL]
  rw [Finset.sum_comm]
  --> ⊢ … = ∑ y, ∑ x, (l ∘SL ↑L) (Pi.single x (ee y)) ^ 2 / (2 * ![massOf 938.92, massOf 938.92] x)
  simp only [kq, ← Finset.sum_add_distrib]
  --> ⊢ ∑ x, (KN / 4 * … (ee x) ^ 2 + kD x * … (ee x) ^ 2) = …
  refine Finset.sum_congr rfl fun k _ => ?_
  --> k : Fin 3;  x✝ : k ∈ Finset.univ
  --> ⊢ KN / 4 * … (ee k) ^ 2 + kD k * … (ee k) ^ 2 = ∑ x, (l ∘SL ↑L) (Pi.single x (ee k)) ^ 2 / …
  simp only [Fin.sum_univ_two, ContinuousLinearMap.comp_apply, ContinuousLinearEquiv.coe_coe, h0, h1, map_add, map_sub, map_smul]
  --> ⊢ KN / 4 * l ((ContinuousLinearMap.inl ℝ Space Space) (ee k)) ^ 2 + kD k * l ((ContinuousLinearMap.inr ℝ Space Space) (ee k)) ^ 2 = ((1 / 2) • l (ee k, 0) + l (0, ee k)) ^ 2 / (2 * ![massOf 938.92, massOf 938.92] 0) + ((1 / 2) • l (ee k, 0) - l (0, ee k)) ^ 2 / (2 * ![massOf 938.92, massOf 938.92] 1)
  simp [massN, kD]; field_simp; /-> ⊢ (l (ee k, 0) ^ 2 + 4 * l (0, ee k) ^ 2) * 2 ^ 3 = 4 * ((l (ee k, 0) + l (0, ee k) * 2) ^ 2 + (l (ee k, 0) - l (0, ee k) * 2) ^ 2) -/ ring

lemma reduceT (e : ℝ) : EnergyAtLeast 3 ![massOf 938.92, massOf 938.92, massOf hyperonMass]
    (fun x => nucleonForce (x 0 - x 1) + hyperonForce (x 0 - x 2) + hyperonForce (x 1 - x 2)) e ↔ Bnd (kq kT dT) VT e := by
  have := KN_pos
  --> this : 0 < KN
  have := KL_pos
  --> this : 0 < KL
  obtain ⟨m, hm⟩ : ∃ m, m = KL / (2 * KL + KN) := ⟨_, rfl⟩
  let L : (Fin 3 → Space) ≃L[ℝ] Space × E6 := LinearEquiv.toContinuousLinearEquiv
    { toFun := fun x => (m • (x 0 + x 1) + (1 - 2 * m) • x 2, x 0 - x 2, x 1 - x 2)
      invFun := fun z => ![z.1 - m • (z.2.1 + z.2.2) + z.2.1, z.1 - m • (z.2.1 + z.2.2) + z.2.2, z.1 - m • (z.2.1 + z.2.2)]
      map_add' := fun x y => by refine Prod.ext ?_ (Prod.ext ?_ ?_) <;> simp <;> module
      map_smul' := fun x y => by refine Prod.ext ?_ (Prod.ext ?_ ?_) <;> simp <;> module
      left_inv := fun z => by funext i; /-> z : Fin 3 → Space;  i : Fin (Nat.succ 2)  ⊢ (fun z => ![z.1 - m • (z.2.1 + z.2.2) + z.2.1, z.1 - m • (z.2.1 + z.2.2) + z.2.2, z.1 - m • (z.2.1 + z.2.2)]) ((fun x => (m • (x 0 + x 1) + (1 - 2 * m) • x 2, x 0 - x 2, x 1 - x 2)) z) i = z i -/ fin_cases i <;> simp <;> module
      right_inv := fun z => by refine Prod.ext ?_ (Prod.ext ?_ ?_) <;> simp; module }
  have hL : ∀ x, L x = (m • (x 0 + x 1) + (1 - 2 * m) • x 2, x 0 - x 2, x 1 - x 2) := fun _ => rfl
  rw [← Bnd.prod (k0 := fun _ => m * KN / 2) (fun _ => by rw [hm]; positivity) ee kT dT potT.1]
  --> ⊢ … ↔ Bnd (fun l => kq (fun x => m * KN / 2) ee (l ∘SL ContinuousLinearMap.inl ℝ Space E6) + kq kT dT (l ∘SL ContinuousLinearMap.inr ℝ Space E6)) (fun z => VT z.2) e
  refine (Bnd.transfer L (q' := fun l => ∑ i, ∑ k, l (Pi.single i (ee k)) ^ 2 / (2 * ![massOf 938.92, massOf 938.92, massOf hyperonMass] i))
    (V' := fun x => nucleonForce (x 0 - x 1) + hyperonForce (x 0 - x 2) + hyperonForce (x 1 - x 2))
    (fun l => ?_) (fun _ => by simp only [force_eq, hL, VT, sA, sB, sC, nucleonForce, sub_sub_sub_cancel_right])).symm
  --> l : Space × E6 →L[ℝ] ℝ
  --> ⊢ … = ∑ i, ∑ k, (l ∘SL ↑L) (Pi.single i (ee k)) ^ 2 / (2 * ![massOf 938.92, massOf 938.92, massOf hyperonMass] i)
  have h0 : ∀ v, L (Pi.single 0 v) = m • (v, 0) + (0, v, 0) := fun v => by simp [hL]
  have h1 : ∀ v, L (Pi.single 1 v) = m • (v, 0) + (0, 0, v) := fun v => by simp [hL]
  have h2 : ∀ v, L (Pi.single 2 v) = (1 - 2 * m) • (v, 0) + (0, -v, -v) := fun v => by simp [hL]
  have h3 : ∀ v, l (0, -v, -v) = -l (0, v, 0) - l (0, 0, v) := fun v => by rw [← map_neg, ← map_sub]; /-> v : Space  ⊢ l (0, -v, -v) = l (-(0, v, 0) - (0, 0, v)) -/ simp
  rw [Finset.sum_comm]
  --> ⊢ … = ∑ y, ∑ x, (l ∘SL ↑L) (Pi.single x (ee y)) ^ 2 / (2 * … x)
  simp only [kq, Fintype.sum_prod_type_right, ← Finset.sum_add_distrib]
  --> ⊢ ∑ x, (m * KN / 2 * … (ee x) ^ 2 + ∑ x_1, kT (x_1, x) * … (dT (x_1, x)) ^ 2) = …
  refine Finset.sum_congr rfl fun k _ => ?_
  --> k : Fin 3;  x✝ : k ∈ Finset.univ
  --> ⊢ m * KN / 2 * … (ee k) ^ 2 + ∑ x, kT (x, k) * … (dT (x, k)) ^ 2 = ∑ x, (l ∘SL ↑L) (Pi.single x (ee k)) ^ 2 / …
  simp only [Fin.sum_univ_three, ContinuousLinearMap.comp_apply, ContinuousLinearEquiv.coe_coe, h0, h1, h2, map_add, map_smul]
  simp [massN, massL, kT, dT, h3, hm]; field_simp; /-> ⊢ (KL * 2 + KN) * (KL * KN * l (ee k, 0) ^ 2 + (KL * 2 + KN) * (KN * (l (0, ee k, 0) ^ 2 + l (0, 0, ee k) ^ 2) + KL * (-l (0, ee k, 0) - l (0, 0, ee k)) ^ 2)) = KN * ((KL * l (ee k, 0) + (KL * 2 + KN) * l (0, ee k, 0)) ^ 2 + (KL * l (ee k, 0) + (KL * 2 + KN) * l (0, 0, ee k)) ^ 2) + KL * (l (ee k, 0) * (KL * 2 + KN - KL * 2) + (KL * 2 + KN) * (-l (0, ee k, 0) - l (0, 0, ee k))) ^ 2 -/ ring

lemma claim_of {e2 e3 b : ℝ} (h2 : ¬Bnd (kq kD ee) nucleonForce e2) (h3 : Bnd (kq kT dT) VT e3) (h : b ≤ e3 - e2) : Claim b := by
  intro e he
  --> e : ℝ;  he : EnergyAtLeast 2 ![massOf 938.92, massOf 938.92] (fun x => nucleonForce (x 0 - x 1)) e
  --> ⊢ EnergyAtLeast 3 ![massOf 938.92, massOf 938.92, massOf hyperonMass] (fun x => nucleonForce (x 0 - x 1) + hyperonForce (x 0 - x 2) + hyperonForce (x 1 - x 2)) (e + b)
  rw [reduceD] at he
  --> he : Bnd (kq kD ee) nucleonForce e
  rw [reduceT]
  --> ⊢ Bnd (kq kT dT) VT (e + b)
  have : e < e2 := not_le.1 fun hn => h2 fun f f1 f2 =>
    (mul_le_mul_of_nonneg_right hn (integral_nonneg fun x => sq_nonneg _)).trans (he f f1 f2)
  exact fun f f1 f2 => (mul_le_mul_of_nonneg_right (by linarith) (integral_nonneg fun x => sq_nonneg _)).trans (h3 f f1 f2)

lemma not_claim_of {e2 e3 b : ℝ} (h2 : Bnd (kq kD ee) nucleonForce e2) (h3 : ¬Bnd (kq kT dT) VT e3) (h : e3 - e2 ≤ b) : ¬Claim b :=
  fun hc => h3 fun f f1 f2 => (mul_le_mul_of_nonneg_right (by linarith) (integral_nonneg fun x => sq_nonneg _)).trans
    ((reduceT _).1 (hc e2 ((reduceD _).2 h2)) f f1 f2)

/-! ## Gaussians in these coordinates -/

def BD (a : ℝ) : Space →L[ℝ] Space →L[ℝ] ℝ := a • bil (.id ℝ Space)
def BT (a b c : ℝ) : E6 →L[ℝ] E6 →L[ℝ] ℝ :=
  a • bil (.fst ℝ Space Space - .snd ℝ Space Space) + b • bil (.fst ℝ Space Space) + c • bil (.snd ℝ Space Space)

lemma BD_apply (a x y) : BD a x y = a * inner ℝ x y := rfl
lemma BT_apply (a b c x y) : BT a b c x y = a * inner ℝ (x.1 - x.2) (y.1 - y.2) + b * inner ℝ x.1 y.1 + c * inner ℝ x.2 y.2 := rfl
lemma BD_self (a x) : BD a x x = a * ‖x‖ ^ 2 := by rw [BD_apply, real_inner_self_eq_norm_sq]
lemma BT_self (a b c z) : BT a b c z z = a * sA z + b * sB z + c * sC z := by
  simp only [BT_apply, real_inner_self_eq_norm_sq, sA, sB, sC]
lemma BD_symm (a) : Symm (BD a) := fun x y => by simp only [BD_apply, real_inner_comm]
lemma BT_symm (a b c) : Symm (BT a b c) := fun x y => by simp only [BT_apply, real_inner_comm]
lemma BD_coer {a : ℝ} (h : 0 < a) : Coer (BD a) := ⟨a, h, fun x => (BD_self a x).ge⟩
lemma BT_coer {a b c : ℝ} (ha : 0 < a) (hb : 0 < b) (hc : 0 < c) : Coer (BT a b c) := by
  refine ⟨min b c, lt_min hb hc, fun z => ?_⟩
  --> z : E6  ⊢ min b c * ‖z‖ ^ 2 ≤ ((BT a b c) z) z
  rw [BT_self, Prod.norm_def, sA, sB, sC]
  --> ⊢ min b c * max ‖z.1‖ ‖z.2‖ ^ 2 ≤ a * ‖z.1 - z.2‖ ^ 2 + b * ‖z.1‖ ^ 2 + c * ‖z.2‖ ^ 2
  have : 0 ≤ a * ‖z.1 - z.2‖ ^ 2 := by positivity
  rcases max_cases ‖z.1‖ ‖z.2‖ with h | h <;> rw [h.1] <;>
    nlinarith [min_le_left b c, min_le_right b c, sq_nonneg ‖z.1‖, sq_nonneg ‖z.2‖]

lemma nsq (x : Space) : ‖x‖ ^ 2 = x 0 ^ 2 + x 1 ^ 2 + x 2 ^ 2 := by
  simp [EuclideanSpace.norm_sq_eq, Fin.sum_univ_three]
lemma inner_ee (x : Space) (k) : inner ℝ x (ee k) = x k := by simp [ee, EuclideanSpace.inner_single_right]
lemma norm_ee (k) : ‖ee k‖ = 1 := by simp [ee]

lemma kqD (a x) : kq kD ee (BD a x) = KN * a ^ 2 * ‖x‖ ^ 2 := by
  simp only [kq, BD_apply, inner_ee, kD, nsq, Fin.sum_univ_three]; /-> ⊢ KN * (a * x.ofLp 0) ^ 2 + KN * (a * x.ofLp 1) ^ 2 + KN * (a * x.ofLp 2) ^ 2 = KN * a ^ 2 * (x.ofLp 0 ^ 2 + x.ofLp 1 ^ 2 + x.ofLp 2 ^ 2) -/ ring
lemma kqT (a b c z) : 4 * kq kT dT (BT a b c z) = velA a b c * sA z + velB a b c * sB z + velB a c b * sC z := by
  simp only [kq, BT_apply, Fintype.sum_prod_type, Fin.sum_univ_three, sA, sB, sC, nsq, velA, velB]
  simp [kT, dT, inner_ee]; ring

lemma lapD (a x) : lap kD ee (gauss (BD a)) x = (6 * KN * a - 4 * KN * a ^ 2 * ‖x‖ ^ 2) * gauss (BD a) x := by
  rw [lap_gauss _ _ (BD_symm a), kqD]; simp only [BD_self, norm_ee, kD, Fin.sum_univ_three]; /-> ⊢ (2 * (KN * (a * 1 ^ 2) + KN * (a * 1 ^ 2) + KN * (a * 1 ^ 2)) - 4 * (KN * a ^ 2 * ‖x‖ ^ 2)) * gauss (BD a) x = … -/ ring
lemma lapT (a b c z) : lap kT dT (gauss (BT a b c)) z =
    (sigma a b c - (velA a b c * sA z + velB a b c * sB z + velB a c b * sC z)) * gauss (BT a b c) z := by
  rw [lap_gauss _ _ (BT_symm a b c), kqT]; congr 2
  --> ⊢ 2 * ∑ i, kT i * ((BT a b c) (dT i)) (dT i) = sigma a b c
  simp only [BT_self, Fintype.sum_prod_type, Fin.sum_univ_three, sA, sB, sC, sigma]
  simp [kT, dT, norm_ee]; /-> ⊢ 2 * (KN / 2 * (a + b) + KN / 2 * (a + b) + KN / 2 * (a + b) + (KN / 2 * (a + c) + KN / 2 * (a + c) + KN / 2 * (a + c)) + (KL / 2 * (b + c) + KL / 2 * (b + c) + KL / 2 * (b + c))) = 6 * KN * a + 3 * (KN + KL) * (b + c) -/ ring

lemma gaussD (a x) : gauss (BD a) x = exp (-a * ‖x‖ ^ 2) := by rw [gauss, BD_self, neg_mul]
lemma gaussT (a b c z) : gauss (BT a b c) z = exp (-a * sA z) * exp (-b * sB z) * exp (-c * sC z) := by
  simp only [gauss, BT_self, ← exp_add]; congr 1; /-> ⊢ -(a * sA z + b * sB z + c * sC z) = -a * sA z + -b * sB z + -c * sC z -/ ring

/-! ## Radial integrals -/

/-- This is `π ^ (3 / 2)`, but only its sign matters. -/
def c3 : ℝ := 3 * (volume : Measure Space).real (Metric.ball 0 1) * (1 / 2) * Gamma (3 / 2)

lemma c3_pos : 0 < c3 := by
  have : 0 < (volume : Measure Space).real (Metric.ball 0 1) :=
    ENNReal.toReal_pos (Metric.measure_ball_pos _ _ one_pos).ne' measure_ball_lt_top.ne
  unfold c3; /-> ⊢ 0 < 3 * volume.real (Metric.ball 0 1) * (1 / 2) * Gamma (3 / 2) -/ positivity

lemma iv_pos {x : ℝ} (h : 0 < x) : 0 < iv x := by unfold iv; /-> ⊢ 0 < 1 / √x -/ positivity

@[simp] lemma rising_zero : rising 0 = 1 := by rw [rising]; /-> ⊢ (if 0 = 0 then 1 else (↑0 + 0.5) * rising (0 - 1)) = 1 -/ simp
lemma rising_succ (m : ℕ) : rising (m + 1) = (m + 3 / 2) * rising m := by rw [rising]; simp; left; /-> ⊢ ↑m + 1 + 0.5 = ↑m + 3 / 2 -/ ring
lemma rising_pos (m : ℕ) : 0 < rising m := by
  induction m with
  --> ⊢ 0 < rising 0
  | zero => simp
  --> ih : 0 < rising m  ⊢ 0 < rising (m + 1)
  | succ m ih => rw [rising_succ]; /-> ⊢ 0 < (↑m + 3 / 2) * rising m -/ positivity
lemma mom_pos (m : ℕ) {x : ℝ} (h : 0 < x) : 0 < mom m (iv x) := mul_pos (rising_pos m) (pow_pos (iv_pos h) _)

lemma int_atom (m : ℕ) {x : ℝ} (hx : 0 < x) : ∫ v : Space, atom m x (‖v‖ ^ 2) = c3 * mom m (iv x) := by
  rw [integral_fun_norm_addHaar volume fun r => atom m x (r ^ 2)]
  --> ⊢ Module.finrank ℝ Space • volume.real (Metric.ball 0 1) • ∫ (y : ℝ) in Set.Ioi 0, y ^ (Module.finrank ℝ Space - 1) • atom m x (y ^ 2) = c3 * mom m (iv x)
  have h := integral_rpow_mul_exp_neg_mul_rpow (p := (2 : ℕ)) (q := (2 * m + 2 : ℕ)) (b := x) (by norm_num)
    (lt_of_lt_of_le (by norm_num) (Nat.cast_nonneg _)) hx
  --> h : ∫ (x_1 : ℝ) in Set.Ioi 0, x_1 ^ ↑(2 * m + 2) * rexp (-x * x_1 ^ ↑2) = x ^ (-(↑(2 * m + 2) + 1) / ↑2) * (1 / ↑2) * Gamma ((↑(2 * m + 2) + 1) / ↑2)
  have e : x ^ (-(((2 * m + 2 : ℕ) : ℝ) + 1) / (2 : ℕ)) = iv x ^ (2 * m + 3) := by
    rw [iv, sqrt_eq_rpow, one_div, ← rpow_neg hx.le, ← rpow_natCast, ← rpow_mul hx.le]; congr 1; push_cast; /-> ⊢ -(2 * ↑m + 2 + 1) / 2 = -(1 / 2) * (2 * ↑m + 3) -/ ring
  rw [e] at h
  --> h : … = iv x ^ (2 * m + 3) * (1 / ↑2) * Gamma ((↑(2 * m + 2) + 1) / ↑2)
  simp only [rpow_natCast] at h
  --> h : ∫ (x_1 : ℝ) in Set.Ioi 0, x_1 ^ (2 * m + 2) * rexp (-x * x_1 ^ 2) = …
  have e2 : ∀ y : ℝ, y ^ (Module.finrank ℝ Space - 1) • atom m x (y ^ 2) = y ^ (2 * m + 2) * exp (-x * y ^ 2) := fun y => by
    --> y : ℝ  ⊢ y ^ (Module.finrank ℝ Space - 1) • atom m x (y ^ 2) = y ^ (2 * m + 2) * rexp (-x * y ^ 2)
    simp [atom]; /-> ⊢ y ^ 2 * ((y ^ 2) ^ m * rexp (-(x * y ^ 2))) = y ^ (2 * m + 2) * rexp (-(x * y ^ 2)) -/ ring
  simp only [e2, h]
  --> ⊢ Module.finrank ℝ Space • volume.real (Metric.ball 0 1) • (iv x ^ (2 * m + 3) * (1 / ↑2) * Gamma ((↑(2 * m + 2) + 1) / ↑2)) = c3 * mom m (iv x)
  have g : ∀ m : ℕ, Gamma (m + 3 / 2) = rising m * Gamma (3 / 2) := fun m => by
    --> e : x ^ (-(↑(2 * m✝ + 2) + 1) / ↑2) = iv x ^ (2 * m✝ + 3)
    --> h : ∫ (x_1 : ℝ) in Set.Ioi 0, x_1 ^ (2 * m✝ + 2) * rexp (-x * x_1 ^ 2) = iv x ^ (2 * m✝ + 3) * (1 / ↑2) * Gamma ((↑(2 * m✝ + 2) + 1) / ↑2)
    --> e2 : ∀ (y : ℝ), y ^ (Module.finrank ℝ Space - 1) • atom m✝ x (y ^ 2) = y ^ (2 * m✝ + 2) * rexp (-x * y ^ 2)
    --> ⊢ Gamma (↑m + 3 / 2) = rising m * Gamma (3 / 2)
    induction m with
    --> e : x ^ (-(↑(2 * m + 2) + 1) / ↑2) = iv x ^ (2 * m + 3)
    --> h : ∫ (x_1 : ℝ) in Set.Ioi 0, x_1 ^ (2 * m + 2) * rexp (-x * x_1 ^ 2) = iv x ^ (2 * m + 3) * (1 / ↑2) * Gamma ((↑(2 * m + 2) + 1) / ↑2)
    --> e2 : ∀ (y : ℝ), y ^ (Module.finrank ℝ Space - 1) • atom m x (y ^ 2) = y ^ (2 * m + 2) * rexp (-x * y ^ 2)
    --> ⊢ Gamma (↑0 + 3 / 2) = rising 0 * Gamma (3 / 2)
    | zero => simp
    --> ih : Gamma (↑m + 3 / 2) = rising m * Gamma (3 / 2)
    --> ⊢ Gamma (↑(m + 1) + 3 / 2) = rising (m + 1) * Gamma (3 / 2)
    | succ m ih => rw [rising_succ, Nat.cast_succ, add_right_comm, Gamma_add_one (by positivity), ih, mul_assoc]
  rw [show (((2 * m + 2 : ℕ) : ℝ) + 1) / (2 : ℕ) = m + 3 / 2 by push_cast; ring, g]
  --> ⊢ Module.finrank ℝ Space • volume.real (Metric.ball 0 1) • (iv x ^ (2 * m + 3) * (1 / ↑2) * (rising m * Gamma (3 / 2))) = c3 * mom m (iv x)
  simp [mom, c3]; /-> ⊢ 3 * (volume.real (Metric.ball 0 1) * (iv x ^ (2 * m + 3) * 2⁻¹ * (rising m * Gamma (3 / 2)))) = 3 * volume.real (Metric.ball 0 1) * 2⁻¹ * Gamma (3 / 2) * (rising m * iv x ^ (2 * m + 3)) -/ ring

lemma atom_int (m : ℕ) {x : ℝ} (hx : 0 < x) : Integrable fun v : Space => atom m x (‖v‖ ^ 2) :=
  .of_integral_ne_zero (by rw [int_atom m hx]; /-> ⊢ c3 * mom m (iv x) ≠ 0 -/ exact (mul_pos c3_pos (mom_pos m hx)).ne')

lemma atom_mul (m n x y s) : atom m x s * atom n y s = atom (m + n) (x + y) s := by
  simp only [atom, neg_add, add_mul, exp_add]; /-> ⊢ s ^ m * rexp (-x * s) * (s ^ n * rexp (-y * s)) = s ^ (m + n) * (rexp (-x * s) * rexp (-y * s)) -/ ring

lemma int_atoms {α : Type} (s : Finset α) (u x : α → ℝ) (m : α → ℕ) (h : ∀ i ∈ s, 0 < x i) :
    (Integrable fun v : Space => ∑ i ∈ s, u i * atom (m i) (x i) (‖v‖ ^ 2)) ∧
    ∫ v : Space, ∑ i ∈ s, u i * atom (m i) (x i) (‖v‖ ^ 2) = c3 * ∑ i ∈ s, u i * mom (m i) (iv (x i)) := by
  have := fun i hi => (atom_int (m i) (h i hi)).const_mul (u i)
  --> this : ∀ i ∈ s, Integrable (fun x_1 => u i * atom (m i) (x i) (‖x_1‖ ^ 2)) volume
  refine ⟨integrable_finsetSum _ this, ?_⟩
  --> ⊢ ∫ (v : Space), ∑ i ∈ s, u i * atom (m i) (x i) (‖v‖ ^ 2) = c3 * ∑ i ∈ s, u i * mom (m i) (iv (x i))
  rw [integral_finsetSum _ this, Finset.mul_sum]
  --> ⊢ ∑ i ∈ s, ∫ (a : Space), u i * atom (m i) (x i) (‖a‖ ^ 2) = ∑ i ∈ s, c3 * (u i * mom (m i) (iv (x i)))
  refine Finset.sum_congr rfl fun i hi => ?_
  --> i : α;  hi : i ∈ s
  --> ⊢ ∫ (a : Space), u i * atom (m i) (x i) (‖a‖ ^ 2) = c3 * (u i * mom (m i) (iv (x i)))
  rw [integral_const_mul, int_atom (m i) (h i hi)]; /-> ⊢ u i * (c3 * mom (m i) (iv (x i))) = c3 * (u i * mom (m i) (iv (x i))) -/ ring

lemma int_pair {α β : Type} (s : Finset α) (t : Finset β) (u x : α → ℝ) (m : α → ℕ) (w y : β → ℝ) (n : β → ℕ)
    (h : ∀ i ∈ s, 0 < x i) (h' : ∀ j ∈ t, 0 < y j) :
    (Integrable fun v : Space => (∑ i ∈ s, u i * atom (m i) (x i) (‖v‖ ^ 2)) * ∑ j ∈ t, w j * atom (n j) (y j) (‖v‖ ^ 2)) ∧
    ∫ v : Space, (∑ i ∈ s, u i * atom (m i) (x i) (‖v‖ ^ 2)) * ∑ j ∈ t, w j * atom (n j) (y j) (‖v‖ ^ 2) =
      c3 * ∑ i ∈ s, u i * ∑ j ∈ t, w j * mom (m i + n j) (iv (x i + y j)) := by
  have := int_atoms (s ×ˢ t) (fun p => u p.1 * w p.2) (fun p => x p.1 + y p.2) (fun p => m p.1 + n p.2) fun p hp => by
    --> p : α × β;  hp : p ∈ s ×ˢ t  ⊢ 0 < x p.1 + y p.2
    obtain ⟨a, b⟩ := Finset.mem_product.1 hp
    --> a : p.1 ∈ s;  b : p.2 ∈ t
    exact add_pos (h _ a) (h' _ b)
  --> this : Integrable (fun v => ∑ i ∈ s ×ˢ t, u i.1 * w i.2 * atom (m i.1 + n i.2) (x i.1 + y i.2) (‖v‖ ^ 2)) volume ∧ ∫ (v : Space), ∑ i ∈ s ×ˢ t, u i.1 * w i.2 * atom (m i.1 + n i.2) (x i.1 + y i.2) (‖v‖ ^ 2) = c3 * ∑ i ∈ s ×ˢ t, u i.1 * w i.2 * mom (m i.1 + n i.2) (iv (x i.1 + y i.2))
  simp only [Finset.sum_mul_sum, mul_mul_mul_comm (u _) (atom _ _ _), atom_mul]
  --> ⊢ Integrable (fun v => ∑ x_1 ∈ s, ∑ x_2 ∈ t, u x_1 * w x_2 * atom (m x_1 + n x_2) (x x_1 + y x_2) (‖v‖ ^ 2)) volume ∧ ∫ (v : Space), ∑ x_1 ∈ s, ∑ x_2 ∈ t, u x_1 * w x_2 * atom (m x_1 + n x_2) (x x_1 + y x_2) (‖v‖ ^ 2) = …
  simpa only [Finset.sum_product, Finset.mul_sum, mul_assoc] using this

lemma am_le (t) : am t ≤ 1 := by unfold am; /-> ⊢ (if t = 1 then 1 else 0) ≤ 1 -/ split_ifs <;> simp

end Hyp
end

/-! # Part D. The supersolutions, checked on a grid, and the deuteron's energy -/
noncomputable section
open Real Filter Topology Numerics Finset
open scoped ContDiff
namespace Hyp

lemma exp_rest {n : ℕ} (hn : 0 < n) {u U : ℝ} (h : |u| ≤ U) : |exp u - ∑ k ∈ range n, u ^ k / k.factorial| ≤ expRest n U := by
  have U0 := (abs_nonneg u).trans h
  --> U0 : 0 ≤ U
  unfold expRest; split_ifs with h1
  --> h1 : U ≤ 1
  --> ⊢ |rexp u - ∑ k ∈ range n, u ^ k / ↑k.factorial| ≤ U ^ n * (↑(n + 1) / (↑n.factorial * ↑n))
  · exact (Real.exp_bound (h.trans h1) hn).trans (by gcongr)
  --> h1 : ¬U ≤ 1  ⊢ |rexp u - ∑ k ∈ range n, u ^ k / ↑k.factorial| ≤ U ^ n * rexp U
  · have := Complex.norm_exp_sub_sum_le_norm_mul_exp u n
    --> this : ‖Complex.exp ↑u - ∑ m ∈ range n, ↑u ^ m / ↑m.factorial‖ ≤ ‖↑u‖ ^ n * rexp ‖↑u‖
    norm_cast at this
    --> this : ‖rexp u - ∑ i ∈ range n, u ^ i / ↑i.factorial‖ ≤ ‖u‖ ^ n * rexp ‖u‖
    exact this.trans (by rw [norm_eq_abs]; /-> ⊢ |u| ^ n * rexp |u| ≤ U ^ n * rexp U -/ gcongr)

lemma taylor_atom {m : ℕ} {x c d h : ℝ} (hm : m ≤ 1) (hx : 0 ≤ x) (hc : 0 ≤ c) (hd : |d| ≤ h) :
    |atom m x (c + d) - blossom m x c d d d| ≤ exp (-x * c) * (c ^ m * expRest 4 (x * h) + m * h * expRest 3 (x * h)) := by
  have u : |-x * d| ≤ x * h := by rw [abs_mul, abs_neg, abs_of_nonneg hx]; /-> ⊢ x * |d| ≤ x * h -/ gcongr
  have h0 := (abs_nonneg d).trans hd
  --> h0 : 0 ≤ h
  have e : atom m x (c + d) - blossom m x c d d d = exp (-x * c) * (c ^ m * (exp (-x * d) - ∑ k ∈ range 4, (-x * d) ^ k / k.factorial) +
      m * d * (exp (-x * d) - ∑ k ∈ range 3, (-x * d) ^ k / k.factorial)) := by
    rw [atom, mul_add, exp_add, blossom]
    --> ⊢ (c + d) ^ m * (rexp (-x * c) * rexp (-x * d)) - rexp (-x * c) * (c ^ m + (↑m - c ^ m * x) * (d + d + d) / 3 + x * (c ^ m * x / 2 - ↑m) * (d * d + d * d + d * d) / 3 + x ^ 2 * (↑m / 2 - c ^ m * x / 6) * (d * d * d)) = …
    interval_cases m <;> simp [sum_range_succ, Nat.factorial] <;> ring
  rw [e, abs_mul, abs_exp]
  --> ⊢ rexp (-x * c) * |c ^ m * (rexp (-x * d) - ∑ k ∈ range 4, (-x * d) ^ k / ↑k.factorial) + ↑m * d * (rexp (-x * d) - ∑ k ∈ range 3, (-x * d) ^ k / ↑k.factorial)| ≤ …
  refine mul_le_mul_of_nonneg_left ((abs_add_le _ _).trans ?_) (exp_pos _).le
  --> ⊢ |…| + |…| ≤ c ^ m * expRest 4 (x * h) + ↑m * h * expRest 3 (x * h)
  simp only [abs_mul, abs_pow, abs_of_nonneg hc, Nat.abs_cast]
  --> ⊢ c ^ m * |rexp (-x * d) - …| + ↑m * |d| * |rexp (-x * d) - …| ≤ …
  gcongr <;> exact exp_rest (by omega) u

/-- De Boor's algorithm: between two knots, a cubic is a convex combination of four values of its blossom. -/
lemma de_boor {t : ℕ → ℝ} (ht : Monotone t) {s : ℝ} (h2 : t 2 ≤ s) (h3 : s ≤ t 3) : ∃ θ : Fin 4 → ℝ, (∀ a, 0 ≤ θ a) ∧ ∑ a, θ a = 1 ∧
    ∀ m x c, blossom m x c (s - c) (s - c) (s - c) = ∑ a : Fin 4, θ a * blossom m x c (t a - c) (t (a + 1) - c) (t (a + 2) - c) := by
  have k : ∀ i ≤ 2, ∀ j, 3 ≤ j → ∃ a b : ℝ, 0 ≤ a ∧ 0 ≤ b ∧ b = 1 - a ∧ ∀ m x c u v,
      blossom m x c u (s - c) v = a * blossom m x c (t i - c) u v + b * blossom m x c u v (t j - c) := by
    intro i hi j hj
    --> i : ℕ;  hi : i ≤ 2;  j : ℕ;  hj : 3 ≤ j
    obtain ⟨a, b, a0, b0, e, rfl⟩ := (Convex.mem_Icc (ht (show i ≤ j by omega))).1 ⟨(ht hi).trans h2, h3.trans (ht hj)⟩
    --> a b : ℝ;  a0 : 0 ≤ a;  b0 : 0 ≤ b;  e : a + b = 1;  h2 : t 2 ≤ a * t i + b * t j
    --> h3 : a * t i + b * t j ≤ t 3
    --> ⊢ ∃ a_1 b_1, 0 ≤ a_1 ∧ 0 ≤ b_1 ∧ b_1 = 1 - a_1 ∧ ∀ (m : ℕ) (x c u v : ℝ), blossom m x c u (a * t i + b * t j - c) v = a_1 * blossom m x c (t i - c) u v + b_1 * blossom m x c u v (t j - c)
    obtain rfl : b = 1 - a := by linarith
    --> ⊢ ∃ a_1 b, 0 ≤ a_1 ∧ 0 ≤ b ∧ b = 1 - a_1 ∧ ∀ (m : ℕ) (x c u v : ℝ), blossom m x c u (a * t i + (1 - a) * t j - c) v = a_1 * blossom m x c (t i - c) u v + b * blossom m x c u v (t j - c)
    exact ⟨a, _, a0, b0, rfl, fun m x c u v => by unfold blossom; /-> m : ℕ;  x c u v : ℝ  ⊢ (long) -/ ring⟩
  obtain ⟨a, a', _, _, ea, ha⟩ := k 2 (by omega) 3 (by omega)
  --> a a' : ℝ;  left✝¹ : 0 ≤ a;  left✝ : 0 ≤ a';  ea : a' = 1 - a
  --> ha : ∀ (m : ℕ) (x c u v : ℝ), blossom m x c u (s - c) v = a * blossom m x c (t 2 - c) u v + a' * blossom m x c u v (t 3 - c)
  obtain ⟨b, b', _, _, eb, hb⟩ := k 1 (by omega) 3 (by omega)
  --> b b' : ℝ;  left✝¹ : 0 ≤ b;  left✝ : 0 ≤ b';  eb : b' = 1 - b
  --> hb : ∀ (m : ℕ) (x c u v : ℝ), blossom m x c u (s - c) v = b * blossom m x c (t 1 - c) u v + b' * blossom m x c u v (t 3 - c)
  obtain ⟨c, c', _, _, ec, hc⟩ := k 2 (by omega) 4 (by omega)
  --> c c' : ℝ;  left✝¹ : 0 ≤ c;  left✝ : 0 ≤ c';  ec : c' = 1 - c
  --> hc : ∀ (m : ℕ) (x c_1 u v : ℝ), blossom m x c_1 u (s - c_1) v = c * blossom m x c_1 (t 2 - c_1) u v + c' * blossom m x c_1 u v (t 4 - c_1)
  obtain ⟨d, d', _, _, ed, hd⟩ := k 0 (by omega) 3 (by omega)
  --> d d' : ℝ;  left✝¹ : 0 ≤ d;  left✝ : 0 ≤ d';  ed : d' = 1 - d
  --> hd : ∀ (m : ℕ) (x c u v : ℝ), blossom m x c u (s - c) v = d * blossom m x c (t 0 - c) u v + d' * blossom m x c u v (t 3 - c)
  obtain ⟨e, e', _, _, ee, he⟩ := k 1 (by omega) 4 (by omega)
  --> e e' : ℝ;  left✝¹ : 0 ≤ e;  left✝ : 0 ≤ e';  ee : e' = 1 - e
  --> he : ∀ (m : ℕ) (x c u v : ℝ), blossom m x c u (s - c) v = e * blossom m x c (t 1 - c) u v + e' * blossom m x c u v (t 4 - c)
  obtain ⟨f, f', _, _, ef, hf⟩ := k 2 (by omega) 5 (by omega)
  --> f f' : ℝ;  left✝¹ : 0 ≤ f;  left✝ : 0 ≤ f';  ef : f' = 1 - f
  --> hf : ∀ (m : ℕ) (x c u v : ℝ), blossom m x c u (s - c) v = f * blossom m x c (t 2 - c) u v + f' * blossom m x c u v (t 5 - c)
  refine ⟨![a * b * d, a * b * d' + (a * b' + a' * c) * e, (a * b' + a' * c) * e' + a' * c' * f, a' * c' * f'],
    fun i => by fin_cases i <;> simp <;> positivity, by simp [Fin.sum_univ_four, ea, eb, ec, ed, ee, ef]; ring, fun m x z => ?_⟩
  --> m : ℕ;  x z : ℝ
  --> ⊢ blossom m x z (s - z) (s - z) (s - z) = ∑ a_1, ![a * b * d, a * b * d' + (a * b' + a' * c) * e, (a * b' + a' * c) * e' + a' * c' * f, a' * c' * f'] a_1 * blossom m x z (t ↑a_1 - z) (t (↑a_1 + 1) - z) (t (↑a_1 + 2) - z)
  have s1 : ∀ u v, blossom m x z (s - z) u v = blossom m x z u (s - z) v := fun u v => by unfold blossom; /-> u v : ℝ  ⊢ rexp (-x * z) * (z ^ m + (↑m - z ^ m * x) * (s - z + u + v) / 3 + x * (z ^ m * x / 2 - ↑m) * ((s - z) * u + u * v + v * (s - z)) / 3 + x ^ 2 * (↑m / 2 - z ^ m * x / 6) * ((s - z) * u * v)) = rexp (-x * z) * (z ^ m + (↑m - z ^ m * x) * (u + (s - z) + v) / 3 + x * (z ^ m * x / 2 - ↑m) * (u * (s - z) + (s - z) * v + v * u) / 3 + x ^ 2 * (↑m / 2 - z ^ m * x / 6) * (u * (s - z) * v)) -/ ring
  have s2 : ∀ u v, blossom m x z u v (s - z) = blossom m x z u (s - z) v := fun u v => by unfold blossom; /-> u v : ℝ  ⊢ rexp (-x * z) * (z ^ m + (↑m - z ^ m * x) * (u + v + (s - z)) / 3 + x * (z ^ m * x / 2 - ↑m) * (u * v + v * (s - z) + (s - z) * u) / 3 + x ^ 2 * (↑m / 2 - z ^ m * x / 6) * (u * v * (s - z))) = rexp (-x * z) * (z ^ m + (↑m - z ^ m * x) * (u + (s - z) + v) / 3 + x * (z ^ m * x / 2 - ↑m) * (u * (s - z) + (s - z) * v + v * u) / 3 + x ^ 2 * (↑m / 2 - z ^ m * x / 6) * (u * (s - z) * v)) -/ ring
  rw [ha, hb _ _ _ (t 2 - z) (s - z), hc _ _ _ (s - z) (t 3 - z), s2 (t 1 - z) (t 2 - z), s1 (t 3 - z) (t 4 - z),
    hd _ _ _ (t 1 - z), he _ _ _ (t 2 - z), hf _ _ _ (t 3 - z)]
  simp [Fin.sum_univ_four]; ring

lemma atom_nonneg (m x) {s : ℝ} (h : 0 ≤ s) : 0 ≤ atom m x s := by unfold atom; /-> ⊢ 0 ≤ s ^ m * rexp (-x * s) -/ positivity

lemma tail_atom {m : ℕ} {x l s : ℝ} (hm : m ≤ 1) (hx : 0 ≤ x) (hl : 0 ≤ l) (h : 1 ≤ x * l) (hs : l ≤ s) :
    atom m x s ≤ atom m x l := by
  have e : exp (-x * l) = exp (x * (s - l)) * exp (-x * s) := by rw [← exp_add]; congr 1; /-> ⊢ -x * l = x * (s - l) + -x * s -/ ring
  have := add_one_le_exp (x * (s - l))
  --> this : x * (s - l) + 1 ≤ rexp (x * (s - l))
  rw [atom, atom, e, ← mul_assoc]
  --> ⊢ s ^ m * rexp (-x * s) ≤ l ^ m * rexp (x * (s - l)) * rexp (-x * s)
  gcongr
  --> ⊢ s ^ m ≤ l ^ m * rexp (x * (s - l))
  interval_cases m <;> simp only [pow_zero, pow_one] <;> nlinarith

def Near (y i k : ℕ) (r : ℝ) : Prop := k < gk y i + 3 ∧ gr y i (k - 3) ≤ r ∧ (k < gk y i → r ≤ gr y i (k + 1))

/-- On each axis, every atom is near a convex combination of four neighbouring control values. -/
lemma envelope {y i : ℕ} (h0 : gr y i 0 = 0) (h1 : ∀ k < gk y i, gr y i k < gr y i (k + 1))
    (h2 : ∀ j < gn y, ∀ t < 8, (tx y j t i = 0 ∧ tm t i = 0) ∨ 1 ≤ tx y j t i * gr y i (gk y i) ^ 2) {r : ℝ} (hr : 0 ≤ r) :
    ∃ (k : Fin 4 → ℕ) (θ : Fin 4 → ℝ), (∀ a, 0 ≤ θ a ∧ Near y i (k a) r) ∧ ∀ j < gn y, ∀ t < 8,
      0 ≤ ∑ a, θ a * gP y i (k a) j t ∧ |atom (tm t i) (tx y j t i) (r ^ 2) - ∑ a, θ a * gP y i (k a) j t| ≤
        ∑ a, θ a * gH y i (k a) j t - ∑ a, θ a * gP y i (k a) j t := by
  have mono : ∀ j k, j ≤ k → k ≤ gk y i → gr y i j ≤ gr y i k := by
    intro j k hjk; induction k, hjk using Nat.le_induction with
    --> j k : ℕ  ⊢ j ≤ gk y i → gr y i j ≤ gr y i j
    | base => simp
    --> j k : ℕ;  hmn✝ : j ≤ k;  ih : k ≤ gk y i → gr y i j ≤ gr y i k
    --> ⊢ k + 1 ≤ gk y i → gr y i j ≤ gr y i (k + 1)
    | succ k _ ih => exact fun h => (ih (by omega)).trans (h1 k h).le
  have g0 : ∀ k ≤ gk y i, 0 ≤ gr y i k := fun k hk => h0 ▸ mono 0 k (by omega) hk
  have hm : ∀ t, tm t i ≤ 1 := fun t => by unfold tm; /-> t : ℕ  ⊢ (if t = i + 1 then 1 else 0) ≤ 1 -/ split_ifs <;> simp
  have hx : ∀ j < gn y, ∀ t < 8, 0 ≤ tx y j t i := fun j hj t ht => by
    --> j : ℕ;  hj : j < gn y;  t : ℕ;  ht : t < 8  ⊢ 0 ≤ tx y j t i
    rcases h2 j hj t ht with h | h
    --> h : tx y j t i = 0 ∧ tm t i = 0
    · exact h.1.ge
    --> h : 1 ≤ tx y j t i * gr y i (gk y i) ^ 2
    · by_contra hn; /-> hn : ¬0 ≤ tx y j t i  ⊢ False -/ nlinarith [sq_nonneg (gr y i (gk y i))]
  have P0 : ∀ k j t, 0 ≤ gP y i k j t := fun k j t => le_max_left _ _
  have loc : ∀ n, gr y i n ≤ r ∨ ∃ k < n, gr y i k ≤ r ∧ r ≤ gr y i (k + 1) := by
    intro n; induction n with
    --> ⊢ gr y i 0 ≤ r ∨ ∃ k < 0, gr y i k ≤ r ∧ r ≤ gr y i (k + 1)
    | zero => left; /-> ⊢ gr y i 0 ≤ r -/ rwa [h0]
    | succ n ih =>
      --> n : ℕ;  ih : gr y i n ≤ r ∨ ∃ k < n, gr y i k ≤ r ∧ r ≤ gr y i (k + 1)
      --> ⊢ gr y i (n + 1) ≤ r ∨ ∃ k < n + 1, gr y i k ≤ r ∧ r ≤ gr y i (k + 1)
      rcases ih with h | ⟨k, hk, h⟩
      --> h : gr y i n ≤ r
      · exact (le_total _ r).imp_right fun h' => ⟨n, by omega, h, h'⟩
      --> k : ℕ;  hk : k < n;  h : gr y i k ≤ r ∧ r ≤ gr y i (k + 1)
      · exact .inr ⟨k, by omega, h⟩
  suffices ∃ (k : Fin 4 → ℕ) (θ : Fin 4 → ℝ), (∀ a, 0 ≤ θ a ∧ Near y i (k a) r) ∧ ∀ j < gn y, ∀ t < 8, ∃ v : Fin 4 → ℝ,
      atom (tm t i) (tx y j t i) (r ^ 2) = ∑ a, θ a * v a ∧
        ∀ a, |v a - gP y i (k a) j t| ≤ worst y i (k a) (tm t i) (tx y j t i) (gP y i (k a) j t) by
    --> this : ∃ k θ, (∀ (a : Fin 4), 0 ≤ θ a ∧ Near y i (k a) r) ∧ ∀ j < gn y, ∀ t < 8, ∃ v, atom (tm t i) (tx y j t i) (r ^ 2) = ∑ a, θ a * v a ∧ ∀ (a : Fin 4), |v a - gP y i (k a) j t| ≤ worst y i (k a) (tm t i) (tx y j t i) (gP y i (k a) j t)
    obtain ⟨k, θ, a, b⟩ := this
    --> k : Fin 4 → ℕ;  θ : Fin 4 → ℝ;  a : ∀ (a : Fin 4), 0 ≤ θ a ∧ Near y i (k a) r
    --> b : ∀ j < gn y, ∀ t < 8, ∃ v, atom (tm t i) (tx y j t i) (r ^ 2) = ∑ a, θ a * v a ∧ ∀ (a : Fin 4), |v a - gP y i (k a) j t| ≤ worst y i (k a) (tm t i) (tx y j t i) (gP y i (k a) j t)
    refine ⟨k, θ, a, fun j hj t ht => ⟨sum_nonneg fun c _ => mul_nonneg (a c).1 (P0 _ _ _), ?_⟩⟩
    --> j : ℕ;  hj : j < gn y;  t : ℕ;  ht : t < 8
    --> ⊢ |atom (tm t i) (tx y j t i) (r ^ 2) - ∑ a, θ a * gP y i (k a) j t| ≤ ∑ a, θ a * gH y i (k a) j t - ∑ a, θ a * gP y i (k a) j t
    obtain ⟨v, e, hv⟩ := b j hj t ht
    --> v : Fin 4 → ℝ;  e : atom (tm t i) (tx y j t i) (r ^ 2) = ∑ a, θ a * v a
    --> hv : ∀ (a : Fin 4), |v a - gP y i (k a) j t| ≤ worst y i (k a) (tm t i) (tx y j t i) (gP y i (k a) j t)
    simp only [e, ← sum_sub_distrib, ← mul_sub, gH, add_sub_cancel_left]
    --> ⊢ |∑ x, θ x * (v x - gP y i (k x) j t)| ≤ ∑ x, θ x * worst y i (k x) (tm t i) (tx y j t i) (gP y i (k x) j t)
    refine (abs_sum_le_sum_abs _ _).trans (sum_le_sum fun c _ => ?_)
    --> c : Fin 4;  x✝ : c ∈ univ
    --> ⊢ |θ c * (v c - gP y i (k c) j t)| ≤ θ c * worst y i (k c) (tm t i) (tx y j t i) (gP y i (k c) j t)
    rw [abs_mul, abs_of_nonneg (a c).1]
    --> ⊢ θ c * |v c - gP y i (k c) j t| ≤ θ c * worst y i (k c) (tm t i) (tx y j t i) (gP y i (k c) j t)
    exact mul_le_mul_of_nonneg_left (hv c) (a c).1
  rcases loc (gk y i) with h | ⟨k, hk, ha, hb⟩
  --> h : gr y i (gk y i) ≤ r
  · refine ⟨fun _ => gk y i + 2, fun _ => 1 / 4, fun a => ⟨by norm_num, by simp, (mono (gk y i + 2 - 3) _ (by omega) le_rfl).trans h, by simp⟩,
      fun j hj t ht => ⟨fun _ => atom (tm t i) (tx y j t i) (r ^ 2), by simp, fun _ => le_max_of_le_right ?_⟩⟩
    --> j : ℕ;  hj : j < gn y;  t : ℕ;  ht : t < 8;  x✝ : Fin 4
    --> ⊢ |(fun x => atom (tm t i) (tx y j t i) (r ^ 2)) x✝ - gP y i ((fun x => gk y i + 2) x✝) j t| ≤ if (fun x => gk y i + 2) x✝ = gk y i + 2 then beyond (tm t i) (tx y j t i) (gr y i (gk y i) ^ 2) (gP y i ((fun x => gk y i + 2) x✝) j t) else 0
    rw [if_pos rfl]
    --> ⊢ |(fun x => atom (tm t i) (tx y j t i) (r ^ 2)) x✝ - gP y i ((fun x => gk y i + 2) x✝) j t| ≤ beyond (tm t i) (tx y j t i) (gr y i (gk y i) ^ 2) (gP y i ((fun x => gk y i + 2) x✝) j t)
    refine (abs_sub_le _ _ _).trans (add_le_add ?_ le_rfl)
    --> ⊢ |… - atom (tm t i) (tx y j t i) (gr y i (gk y i) ^ 2)| ≤ if tx y j t i = 0 then 0 else atom (tm t i) (tx y j t i) (gr y i (gk y i) ^ 2)
    rcases h2 j hj t ht with h' | h'
    --> h' : tx y j t i = 0 ∧ tm t i = 0
    · simp [h'.1, h'.2, atom]
    --> h' : 1 ≤ tx y j t i * gr y i (gk y i) ^ 2
    · have := tail_atom (hm t) (hx j hj t ht) (sq_nonneg _) h' (pow_le_pow_left₀ (g0 _ le_rfl) h 2)
      --> this : atom (tm t i) (tx y j t i) (r ^ 2) ≤ atom (tm t i) (tx y j t i) (gr y i (gk y i) ^ 2)
      rw [if_neg (fun e => by rw [e] at h'; linarith), abs_of_nonpos (by linarith)]
      --> ⊢ -((fun x => atom (tm t i) (tx y j t i) (r ^ 2)) x✝ - atom (tm t i) (tx y j t i) (gr y i (gk y i) ^ 2)) ≤ atom (tm t i) (tx y j t i) (gr y i (gk y i) ^ 2)
      linarith [atom_nonneg (tm t i) (tx y j t i) (sq_nonneg r)]
  --> k : ℕ;  hk : k < gk y i;  ha : gr y i k ≤ r;  hb : r ≤ gr y i (k + 1)
  · have a2 : knot y i (k + 2) ≤ r ^ 2 := pow_le_pow_left₀ (g0 _ (by omega)) ((mono _ k (by omega) hk.le).trans ha) 2
    have b2 : r ^ 2 ≤ knot y i (k + 3) := pow_le_pow_left₀ hr (hb.trans (mono _ _ (by omega) (by omega))) 2
    obtain ⟨θ, t0, t1, e⟩ := de_boor (t := fun a => knot y i (k + a))
      (fun a b h => pow_le_pow_left₀ (g0 _ (by omega)) (mono _ _ (by omega) (by omega)) 2) a2 b2
    --> θ : Fin 4 → ℝ;  t0 : ∀ (a : Fin 4), 0 ≤ θ a;  t1 : ∑ a, θ a = 1
    --> e : ∀ (m : ℕ) (x c : ℝ), blossom m x c (r ^ 2 - c) (r ^ 2 - c) (r ^ 2 - c) = ∑ a, θ a * blossom m x c (knot y i (k + ↑a) - c) (knot y i (k + (↑a + 1)) - c) (knot y i (k + (↑a + 2)) - c)
    obtain ⟨c, hc⟩ : ∃ c, (knot y i (k + 2) + knot y i (k + 3)) / 2 = c := ⟨_, rfl⟩
    refine ⟨fun a => k + a, θ, fun a => ⟨t0 a, by beta_reduce; omega, (mono (k + a - 3) k (by omega) hk.le).trans ha,
      fun h => hb.trans (mono _ (k + a + 1) (by omega) h)⟩, fun j hj t ht => ?_⟩
    --> j : ℕ;  hj : j < gn y;  t : ℕ;  ht : t < 8
    --> ⊢ ∃ v, … ∧ ∀ (a : Fin 4), |v a - gP y i ((fun a => k + ↑a) a) j t| ≤ worst y i ((fun a => k + ↑a) a) (tm t i) (tx y j t i) (gP y i ((fun a => k + ↑a) a) j t)
    have ta := taylor_atom (c := c) (d := r ^ 2 - c) (h := (knot y i (k + 3) - knot y i (k + 2)) / 2) (hm t) (hx j hj t ht)
      (by rw [← hc]; unfold knot; positivity) (by rw [abs_le]; /-> ⊢ -((knot y i (k + 3) - knot y i (k + 2)) / 2) ≤ r ^ 2 - c ∧ r ^ 2 - c ≤ (knot y i (k + 3) - knot y i (k + 2)) / 2 -/ constructor <;> linarith)
    --> ta : |atom (tm t i) (tx y j t i) (c + (r ^ 2 - c)) - blossom (tm t i) (tx y j t i) c (r ^ 2 - c) (r ^ 2 - c) (r ^ 2 - c)| ≤ rexp (-tx y j t i * c) * (c ^ tm t i * expRest 4 (tx y j t i * ((knot y i (k + 3) - knot y i (k + 2)) / 2)) + ↑(tm t i) * ((knot y i (k + 3) - knot y i (k + 2)) / 2) * expRest 3 (tx y j t i * ((knot y i (k + 3) - knot y i (k + 2)) / 2)))
    rw [add_sub_cancel] at ta
    --> ta : |atom (tm t i) (tx y j t i) (r ^ 2) - …| ≤ …
    generalize tm t i = m, tx y j t i = x at ta ⊢
    --> m : ℕ;  x : ℝ
    --> ta : |atom m x (r ^ 2) - blossom m x c (r ^ 2 - c) (r ^ 2 - c) (r ^ 2 - c)| ≤ rexp (-x * c) * (c ^ m * expRest 4 (x * …) + ↑m * … * expRest 3 (x * …))
    --> ⊢ ∃ v, atom m x (r ^ 2) = ∑ a, θ a * v a ∧ ∀ (a : Fin 4), … ≤ worst y i ((fun a => k + ↑a) a) m x (gP y i ((fun a => k + ↑a) a) j t)
    refine ⟨fun a => atom m x (r ^ 2) - blossom m x c (r ^ 2 - c) (r ^ 2 - c) (r ^ 2 - c) + control y i (k + a) m x c, ?_, fun a => ?_⟩
    --> ⊢ atom m x (r ^ 2) = ∑ a, θ a * (fun a => atom m x (r ^ 2) - blossom m x c (r ^ 2 - c) (r ^ 2 - c) (r ^ 2 - c) + Numerics.control y i (k + ↑a) m x c) a
    · simp only [mul_add, sum_add_distrib, ← sum_mul, t1, Numerics.control, add_assoc k, ← e]; /-> ⊢ atom m x (r ^ 2) = 1 * (atom m x (r ^ 2) - …) + blossom m x c (r ^ 2 - c) (r ^ 2 - c) (r ^ 2 - c) -/ ring
    --> a : Fin 4
    --> ⊢ |(fun a => atom m x (r ^ 2) - blossom m x c (r ^ 2 - c) (r ^ 2 - c) (r ^ 2 - c) + Numerics.control y i (k + ↑a) m x c) a - gP y i ((fun a => k + ↑a) a) j t| ≤ …
    · beta_reduce
      --> ⊢ |… - gP y i (k + ↑a) j t| ≤ worst y i (k + ↑a) m x (gP y i (k + ↑a) j t)
      generalize gP y i (k + a) j t = P
      --> P : ℝ  ⊢ |… - P| ≤ worst y i (k + ↑a) m x P
      refine le_trans (b := slip y i (k + a) k m x P) ?_ (by fin_cases a <;> simp [worst])
      --> ⊢ … ≤ slip y i (k + ↑a) k m x P
      simp only [slip, hc]
      --> ⊢ … ≤ rexp (-x * c) * (c ^ m * expRest 4 (x * ((knot y i (k + 3) - knot y i (k + 2)) / 2)) + ↑m * ((knot y i (k + 3) - knot y i (k + 2)) / 2) * expRest 3 (x * ((knot y i (k + 3) - knot y i (k + 2)) / 2))) + |Numerics.control y i (k + ↑a) m x c - P|
      rw [add_sub_assoc]
      --> ⊢ |… + (Numerics.control y i (k + ↑a) m x c - P)| ≤ …
      exact (abs_add_le _ _).trans (add_le_add ta le_rfl)

lemma ball_mul {f P H f' P' H' : ℝ} (h : 0 ≤ P ∧ |f - P| ≤ H - P) (h' : 0 ≤ P' ∧ |f' - P'| ≤ H' - P') :
    0 ≤ P * P' ∧ |f * f' - P * P'| ≤ H * H' - P * P' := by
  refine ⟨mul_nonneg h.1 h'.1, ?_⟩
  --> ⊢ |f * f' - P * P'| ≤ H * H' - P * P'
  rw [show f * f' - P * P' = P * (f' - P') + P' * (f - P) + (f - P) * (f' - P') by ring]
  --> ⊢ |P * (f' - P') + P' * (f - P) + (f - P) * (f' - P')| ≤ H * H' - P * P'
  refine (abs_add_three _ _ _).trans ?_
  --> ⊢ |P * (f' - P')| + |P' * (f - P)| + |(f - P) * (f' - P')| ≤ H * H' - P * P'
  simp only [abs_mul, abs_of_nonneg h.1, abs_of_nonneg h'.1]
  --> ⊢ P * |f' - P'| + P' * |f - P| + |f - P| * |f' - P'| ≤ H * H' - P * P'
  linarith [mul_le_mul_of_nonneg_left h'.2 h.1, mul_le_mul_of_nonneg_left h.2 h'.1,
    mul_le_mul h.2 h'.2 (abs_nonneg _) ((abs_nonneg _).trans h.2)]

lemma not_far {y i0 k0 i1 k1 i2 k2 : ℕ} {r0 r1 r2 : ℝ} (n0 : Near y i0 k0 r0) (n1 : Near y i1 k1 r1) (n2 : Near y i2 k2 r2)
    (h : r0 ≤ r1 + r2) : ¬far y i0 k0 i1 k1 i2 k2 = 1 := by
  rw [far, if_neg]; /-> ⊢ ¬0 = 1 -/ simp
  --> ⊢ ¬(k1 < gk y i1 ∧ k2 < gk y i2 ∧ gr y i1 (k1 + 1) + gr y i2 (k2 + 1) < gr y i0 (k0 - 3))
  rintro ⟨a, b, c⟩; /-> a : k1 < gk y i1;  b : k2 < gk y i2;  c : gr y i1 (k1 + 1) + gr y i2 (k2 + 1) < gr y i0 (k0 - 3)  ⊢ False -/ linarith [n0.2.1, n1.2.2 a, n2.2.2 b]

def g3 (x : ℕ → ℝ) (s0 s1 s2 : ℝ) : ℝ := exp (-x 0 * s0) * exp (-x 1 * s1) * exp (-x 2 * s2)

lemma super (F : Facts) {y : ℕ} (hy : y < 2) {r0 r1 r2 : ℝ} (t0 : r0 ≤ r1 + r2) (t1 : r1 ≤ r0 + r2) (t2 : r2 ≤ r0 + r1) :
    0 ≤ ∑ j ∈ range (gn y), gw y j * ((sigma (gx y j 0) (gx y j 1) (gx y j 2) -
        (gv y j 0 * r0 ^ 2 + gv y j 1 * r1 ^ 2 + gv y j 2 * r2 ^ 2)) * g3 (gx y j) (r0 ^ 2) (r1 ^ 2) (r2 ^ 2)) +
      (-66.92 * exp (-0.415 * r0 ^ 2) + -(y * depth) * exp (-wL * r1 ^ 2) + -(y * depth) * exp (-wL * r2 ^ 2) - rho y) *
        ∑ j ∈ range (gn y), gw y j * g3 (gx y j) (r0 ^ 2) (r1 ^ 2) (r2 ^ 2) +
      1.6 * lam y * g3 (g0 y) (r0 ^ 2) (r1 ^ 2) (r2 ^ 2) := by
  obtain ⟨f1, -, -, f4, f5, f6, f7⟩ := F.2.1 y hy
  --> f1 : ∑ j ∈ range (gn y), gw y j = 1
  --> f4 : ∀ j < gn y, ∀ i < 3, 0 ≤ gx y j i ∧ (gx y j i ≠ 0 ∨ gv y j i = 0)
  --> f5 : ∀ i < 3, gr y i 0 = 0 ∧ ∀ k < gk y i, gr y i k < gr y i (k + 1)
  --> f6 : ∀ i < 3, ∀ j < gn y, ∀ t < 8, tx y j t i = 0 ∧ tm t i = 0 ∨ 1 ≤ tx y j t i * gr y i (gk y i) ^ 2
  --> f7 : ∀ k0 < gk y 0 + 3, ∀ k1 < gk y 1 + 3, ∀ k2 < gk y 2 + 3, far y 0 k0 1 k1 2 k2 = 1 ∨ far y 1 k1 0 k0 2 k2 = 1 ∨ far y 2 k2 0 k0 1 k1 = 1 ∨ 0 ≤ corner y k0 k1 k2
  have env := fun i (hi : i < 3) (r : ℝ) => envelope (r := r) (f5 i hi).1 (f5 i hi).2 (f6 i hi)
  --> env : ∀ i < 3, ∀ (r : ℝ), 0 ≤ r → ∃ k θ, (∀ (a : Fin 4), 0 ≤ θ a ∧ Near y i (k a) r) ∧ ∀ j < gn y, ∀ t < 8, 0 ≤ ∑ a, θ a * gP y i (k a) j t ∧ |atom (tm t i) (tx y j t i) (r ^ 2) - ∑ a, θ a * gP y i (k a) j t| ≤ ∑ a, θ a * gH y i (k a) j t - ∑ a, θ a * gP y i (k a) j t
  obtain ⟨k0, θ0, n0, e0⟩ := env 0 (by omega) r0 (by linarith)
  --> k0 : Fin 4 → ℕ;  θ0 : Fin 4 → ℝ;  n0 : ∀ (a : Fin 4), 0 ≤ θ0 a ∧ Near y 0 (k0 a) r0
  --> e0 : ∀ j < gn y, ∀ t < 8, 0 ≤ ∑ a, θ0 a * gP y 0 (k0 a) j t ∧ |atom (tm t 0) (tx y j t 0) (r0 ^ 2) - ∑ a, θ0 a * gP y 0 (k0 a) j t| ≤ ∑ a, θ0 a * gH y 0 (k0 a) j t - ∑ a, θ0 a * gP y 0 (k0 a) j t
  obtain ⟨k1, θ1, n1, e1⟩ := env 1 (by omega) r1 (by linarith)
  --> k1 : Fin 4 → ℕ;  θ1 : Fin 4 → ℝ;  n1 : ∀ (a : Fin 4), 0 ≤ θ1 a ∧ Near y 1 (k1 a) r1
  --> e1 : ∀ j < gn y, ∀ t < 8, 0 ≤ ∑ a, θ1 a * gP y 1 (k1 a) j t ∧ |atom (tm t 1) (tx y j t 1) (r1 ^ 2) - ∑ a, θ1 a * gP y 1 (k1 a) j t| ≤ ∑ a, θ1 a * gH y 1 (k1 a) j t - ∑ a, θ1 a * gP y 1 (k1 a) j t
  obtain ⟨k2, θ2, n2, e2⟩ := env 2 (by omega) r2 (by linarith)
  --> k2 : Fin 4 → ℕ;  θ2 : Fin 4 → ℝ;  n2 : ∀ (a : Fin 4), 0 ≤ θ2 a ∧ Near y 2 (k2 a) r2
  --> e2 : ∀ j < gn y, ∀ t < 8, 0 ≤ ∑ a, θ2 a * gP y 2 (k2 a) j t ∧ |atom (tm t 2) (tx y j t 2) (r2 ^ 2) - ∑ a, θ2 a * gP y 2 (k2 a) j t| ≤ ∑ a, θ2 a * gH y 2 (k2 a) j t - ∑ a, θ2 a * gP y 2 (k2 a) j t
  have c : 0 ≤ ∑ a, ∑ b, ∑ c, θ0 a * θ1 b * θ2 c * corner y (k0 a) (k1 b) (k2 c) :=
    sum_nonneg fun a _ => sum_nonneg fun b _ => sum_nonneg fun c _ =>
      mul_nonneg (mul_nonneg (mul_nonneg (n0 a).1 (n1 b).1) (n2 c).1) <|
        (((f7 _ (n0 a).2.1 _ (n1 b).2.1 _ (n2 c).2.1).resolve_left (not_far (n0 a).2 (n1 b).2 (n2 c).2 t0)).resolve_left
          (not_far (n1 b).2 (n0 a).2 (n2 c).2 t1)).resolve_left (not_far (n2 c).2 (n0 a).2 (n1 b).2 t2)
  calc _ ≤ _ := c
    _ ≤ ∑ j ∈ range (gn y), ∑ t ∈ range 8, tc y j t *
        (atom (tm t 0) (tx y j t 0) (r0 ^ 2) * atom (tm t 1) (tx y j t 1) (r1 ^ 2) * atom (tm t 2) (tx y j t 2) (r2 ^ 2)) := by
      simp only [corner, mul_sum, sum_comm (s := (univ : Finset (Fin 4))) (t := range _)]
      --> ⊢ ∑ x ∈ range (gn y), ∑ y_1 ∈ range 8, ∑ x_1, ∑ x_2, ∑ x_3, θ0 x_1 * θ1 x_2 * θ2 x_3 * (gP0 y (k0 x_1) x y_1 * gP y 1 (k1 x_2) x y_1 * gP y 2 (k2 x_3) x y_1 - gH0 y (k0 x_1) x y_1 * gH y 1 (k1 x_2) x y_1 * gH y 2 (k2 x_3) x y_1) ≤ …
      refine sum_le_sum fun j hj => sum_le_sum fun t ht => ?_
      --> j : ℕ;  hj : j ∈ range (gn y);  t : ℕ;  ht : t ∈ range 8
      --> ⊢ ∑ x, ∑ x_1, ∑ x_2, θ0 x * θ1 x_1 * θ2 x_2 * (gP0 y (k0 x) j t * gP y 1 (k1 x_1) j t * gP y 2 (k2 x_2) j t - gH0 y (k0 x) j t * gH y 1 (k1 x_1) j t * gH y 2 (k2 x_2) j t) ≤ …
      rw [mem_range] at hj ht
      --> hj : j < gn y;  ht : t < 8
      have b := mul_le_mul_of_nonneg_left (ball_mul (ball_mul (e0 j hj t ht) (e1 j hj t ht)) (e2 j hj t ht)).2 (abs_nonneg (tc y j t))
      rw [← abs_mul] at b
      have b := (abs_le.1 b).1
      have e : ∀ (C : ℝ) (f g h : Fin 4 → ℝ), ∑ a, ∑ b, ∑ c, θ0 a * θ1 b * θ2 c * (C * f a * g b * h c) =
          C * ((∑ a, θ0 a * f a) * (∑ a, θ1 a * g a) * ∑ a, θ2 a * h a) := fun C f g h => by simp only [Fin.sum_univ_four]; /-> C : ℝ;  f g h : Fin 4 → ℝ  ⊢ (long) -/ ring
      simp only [gP0, gH0, mul_sub, sum_sub_distrib, e]
      --> ⊢ (tc y j t + |tc y j t|) * (((∑ a, θ0 a * gP y 0 (k0 a) j t) * ∑ a, θ1 a * gP y 1 (k1 a) j t) * ∑ a, θ2 a * gP y 2 (k2 a) j t) - |tc y j t| * (((∑ a, θ0 a * gH y 0 (k0 a) j t) * ∑ a, θ1 a * gH y 1 (k1 a) j t) * ∑ a, θ2 a * gH y 2 (k2 a) j t) ≤ …
      linarith
    _ = _ := by
      rw [← one_mul (1.6 * lam y * _), ← f1, sum_mul, mul_sum, ← sum_add_distrib, ← sum_add_distrib]
      --> ⊢ … = ∑ x ∈ range (gn y), (gw y x * ((sigma (gx y x 0) (gx y x 1) (gx y x 2) - (gv y x 0 * r0 ^ 2 + gv y x 1 * r1 ^ 2 + gv y x 2 * r2 ^ 2)) * g3 (gx y x) (r0 ^ 2) (r1 ^ 2) (r2 ^ 2)) + … * (gw y x * g3 (gx y x) (r0 ^ 2) (r1 ^ 2) (r2 ^ 2)) + gw y x * (1.6 * lam y * …))
      refine sum_congr rfl fun j hj => ?_
      --> j : ℕ;  hj : j ∈ range (gn y)
      --> ⊢ … = gw y j * ((sigma (gx y j 0) (gx y j 1) (gx y j 2) - (gv y j 0 * r0 ^ 2 + gv y j 1 * r1 ^ 2 + gv y j 2 * r2 ^ 2)) * g3 (gx y j) (r0 ^ 2) (r1 ^ 2) (r2 ^ 2)) + … * (gw y j * g3 (gx y j) (r0 ^ 2) (r1 ^ 2) (r2 ^ 2)) + gw y j * …
      have v : ∀ i < 3, ∀ s, gv y j i * exp (-(if gx y j i = 0 then 1 else gx y j i) * s) = gv y j i * exp (-gx y j i * s) := by
        intro i hi s
        --> i : ℕ;  hi : i < 3;  s : ℝ
        rcases (f4 j (mem_range.1 hj) i hi).2 with h | h <;> simp [h]
      have v0 := v 0 (by omega) (r0 ^ 2)
      --> v0 : gv y j 0 * rexp ((-if gx y j 0 = 0 then 1 else gx y j 0) * r0 ^ 2) = gv y j 0 * rexp (-gx y j 0 * r0 ^ 2)
      have v1 := v 1 (by omega) (r1 ^ 2)
      --> v1 : gv y j 1 * rexp ((-if gx y j 1 = 0 then 1 else gx y j 1) * r1 ^ 2) = gv y j 1 * rexp (-gx y j 1 * r1 ^ 2)
      have v2 := v 2 (by omega) (r2 ^ 2)
      --> v2 : gv y j 2 * rexp ((-if gx y j 2 = 0 then 1 else gx y j 2) * r2 ^ 2) = gv y j 2 * rexp (-gx y j 2 * r2 ^ 2)
      simp only [sum_range_succ, sum_range_zero, tc, tm, tx, atom, g3, shift, Nat.reduceAdd, Nat.reduceEqDiff, Nat.reduceLT,
        Nat.reduceSub, if_true, if_false, neg_add, add_mul, exp_add]
      linear_combination (-gw y j) * (r0 ^ 2 * exp (-gx y j 1 * r1 ^ 2) * exp (-gx y j 2 * r2 ^ 2) * v0 +
        r1 ^ 2 * exp (-gx y j 0 * r0 ^ 2) * exp (-gx y j 2 * r2 ^ 2) * v1 + r2 ^ 2 * exp (-gx y j 0 * r0 ^ 2) * exp (-gx y j 1 * r1 ^ 2) * v2)

lemma super_size (F : Facts) {y : ℕ} (hy : y < 2) {s0 s1 s2 φ : ℝ} (h0 : 0 ≤ s0) (h1 : 0 ≤ s1) (h2 : 0 ≤ s2)
    (hφ : φ = ∑ j ∈ range (gn y), gw y j * g3 (gx y j) s0 s1 s2) : 0 < φ ∧ φ ≤ 1 ∧ g3 (g0 y) s0 s1 s2 ≤ φ ^ 2 := by
  obtain ⟨f1, f2, f3, f4, -⟩ := F.2.1 y hy
  --> f1 : ∑ j ∈ range (gn y), gw y j = 1;  f2 : ∀ j < gn y, 0 ≤ gw y j
  --> f3 : ∀ i < 3, 2 * ∑ j ∈ range (gn y), gw y j * gx y j i ≤ g0 y i
  --> f4 : ∀ j < gn y, ∀ i < 3, 0 ≤ gx y j i ∧ (gx y j i ≠ 0 ∨ gv y j i = 0)
  simp only [g3, ← exp_add] at hφ ⊢
  --> hφ : φ = ∑ x ∈ range (gn y), gw y x * rexp (-gx y x 0 * s0 + -gx y x 1 * s1 + -gx y x 2 * s2)
  --> ⊢ 0 < φ ∧ φ ≤ 1 ∧ rexp (-g0 y 0 * s0 + -g0 y 1 * s1 + -g0 y 2 * s2) ≤ φ ^ 2
  have j := convexOn_exp.map_sum_le (p := fun j => -gx y j 0 * s0 + -gx y j 1 * s1 + -gx y j 2 * s2)
    (fun j hj => f2 j (mem_range.1 hj)) f1 (fun _ _ => Set.mem_univ _)
  --> j : rexp (∑ i ∈ range (gn y), gw y i • (-gx y i 0 * s0 + -gx y i 1 * s1 + -gx y i 2 * s2)) ≤ ∑ i ∈ range (gn y), gw y i • rexp (-gx y i 0 * s0 + -gx y i 1 * s1 + -gx y i 2 * s2)
  simp only [smul_eq_mul, ← hφ] at j
  --> j : rexp (∑ x ∈ range (gn y), gw y x * (-gx y x 0 * s0 + -gx y x 1 * s1 + -gx y x 2 * s2)) ≤ φ
  refine ⟨(exp_pos _).trans_le j, ?_, le_trans ?_ (pow_le_pow_left₀ (exp_pos _).le j 2)⟩
  --> ⊢ φ ≤ 1
  · rw [hφ, ← f1]
    --> ⊢ ∑ x ∈ range (gn y), gw y x * rexp (-gx y x 0 * s0 + -gx y x 1 * s1 + -gx y x 2 * s2) ≤ ∑ j ∈ range (gn y), gw y j
    refine sum_le_sum fun j hj => ?_
    --> j : ℕ;  hj : j ∈ range (gn y)
    --> ⊢ gw y j * rexp (-gx y j 0 * s0 + -gx y j 1 * s1 + -gx y j 2 * s2) ≤ gw y j
    rw [mem_range] at hj
    --> hj : j < gn y
    refine mul_le_of_le_one_right (f2 j hj) (exp_le_one_iff.2 ?_)
    --> ⊢ -gx y j 0 * s0 + -gx y j 1 * s1 + -gx y j 2 * s2 ≤ 0
    linarith [mul_nonneg (f4 j hj 0 (by omega)).1 h0, mul_nonneg (f4 j hj 1 (by omega)).1 h1, mul_nonneg (f4 j hj 2 (by omega)).1 h2]
  --> ⊢ … ≤ rexp (∑ x ∈ range (gn y), gw y x * (-gx y x 0 * s0 + -gx y x 1 * s1 + -gx y x 2 * s2)) ^ 2
  · rw [sq, ← exp_add, exp_le_exp]
    --> ⊢ -g0 y 0 * s0 + -g0 y 1 * s1 + -g0 y 2 * s2 ≤ ∑ x ∈ range (gn y), … + ∑ x ∈ range (gn y), gw y x * (-gx y x 0 * s0 + -gx y x 1 * s1 + -gx y x 2 * s2)
    simp only [mul_add, sum_add_distrib, neg_mul, mul_neg, sum_neg_distrib, ← mul_assoc, ← sum_mul]
    --> ⊢ -(g0 y 0 * s0) + -(g0 y 1 * s1) + -(g0 y 2 * s2) ≤ -((∑ i ∈ range (gn y), gw y i * gx y i 0) * s0) + -((∑ i ∈ range (gn y), gw y i * gx y i 1) * s1) + -((∑ i ∈ range (gn y), gw y i * gx y i 2) * s2) + (-((∑ i ∈ range (gn y), gw y i * gx y i 0) * s0) + -((∑ i ∈ range (gn y), gw y i * gx y i 1) * s1) + -((∑ i ∈ range (gn y), gw y i * gx y i 2) * s2))
    linarith [mul_le_mul_of_nonneg_right (f3 0 (by omega)) h0, mul_le_mul_of_nonneg_right (f3 1 (by omega)) h1,
      mul_le_mul_of_nonneg_right (f3 2 (by omega)) h2]

lemma gapD (F : Facts) : ∃ C χ, MemLp χ 2 ∧
    ∀ u, ContDiff ℝ ∞ u → HasCompactSupport u → Gap kD ee nucleonForce (rho 0) (lam 0 * C) χ u := by
  obtain ⟨-, -, l0, -, p0, -, -, z1, z2, -, l1, -, -, z⟩ := F.1
  --> l0 : 0 ≤ lam 0;  p0 : 0 < g0 0 0;  z1 : g0 0 1 = 0;  z2 : g0 0 2 = 0;  l1 : lam 0 ≤ KN * g0 0 0
  --> z : ∀ j < gn 0, gx 0 j 1 = 0 ∧ gx 0 j 2 = 0
  have e : ∀ j ∈ range (gn 0), ∀ x : Space, g3 (gx 0 j) (‖x‖ ^ 2) (‖x‖ ^ 2) (0 ^ 2) = gauss (BD (gx 0 j 0)) x := fun j hj x => by
    --> j : ℕ;  hj : j ∈ range (gn 0);  x : Space
    --> ⊢ g3 (gx 0 j) (‖x‖ ^ 2) (‖x‖ ^ 2) (0 ^ 2) = gauss (BD (gx 0 j 0)) x
    simp [g3, gaussD, z j (mem_range.1 hj)]
  have e0 : ∀ x : Space, g3 (g0 0) (‖x‖ ^ 2) (‖x‖ ^ 2) (0 ^ 2) = gauss (BD (g0 0 0)) x := fun x => by simp [g3, gaussD, z1, z2]
  have e1 : ∀ x, ∑ j ∈ range (gn 0), gw 0 j * gauss (BD (gx 0 j 0)) x = ∑ j ∈ range (gn 0), gw 0 j * g3 (gx 0 j) (‖x‖ ^ 2) (‖x‖ ^ 2) (0 ^ 2) :=
    fun x => sum_congr rfl fun j hj => by rw [e j hj]
  have s := fun x => super_size F (y := 0) (by omega) (sq_nonneg _) (sq_nonneg _) (sq_nonneg _) (e1 x)
  --> s : ∀ (x : Space), 0 < ∑ j ∈ range (gn 0), gw 0 j * gauss (BD (gx 0 j 0)) x ∧ ∑ j ∈ range (gn 0), gw 0 j * gauss (BD (gx 0 j 0)) x ≤ 1 ∧ g3 (g0 0) (‖x‖ ^ 2) (‖x‖ ^ 2) (0 ^ 2) ≤ (∑ j ∈ range (gn 0), gw 0 j * gauss (BD (gx 0 j 0)) x) ^ 2
  refine gap_of_super (φ := fun x => ∑ j ∈ range (gn 0), gw 0 j * gauss (BD (gx 0 j 0)) x) (fun _ => KN_pos.le) potD
    (BD_symm _) (BD_coer p0) l0 (fun v => ?_) (by fun_prop) (fun x => (s x).1) (fun x => (s x).2.1) (fun x => e0 x ▸ (s x).2.2) fun x => ?_
  --> v : Space  ⊢ lam 0 * ((BD (g0 0 0)) v) v ≤ kq kD ee ((BD (g0 0 0)) v)
  · rw [kqD, BD_self]; /-> ⊢ lam 0 * (g0 0 0 * ‖v‖ ^ 2) ≤ KN * g0 0 0 ^ 2 * ‖v‖ ^ 2 -/ linarith [mul_le_mul_of_nonneg_right l1 (mul_nonneg p0.le (sq_nonneg ‖v‖))]
  --> x : Space
  --> ⊢ 0 ≤ lap kD ee (fun x => ∑ j ∈ range (gn 0), gw 0 j * gauss (BD (gx 0 j 0)) x) x + (nucleonForce x - rho 0) * ∑ j ∈ range (gn 0), gw 0 j * gauss (BD (gx 0 j 0)) x + 1.6 * lam 0 * gauss (BD (g0 0 0)) x
  · refine (super F (y := 0) (r0 := ‖x‖) (r1 := ‖x‖) (r2 := 0) (by omega) (by simp) (by simp) (by positivity)).trans_eq ?_
    rw [lap_sum _ _ _ _ fun _ => gauss_smooth _, e0, e1]
    congr 2
    --> ⊢ ∑ j ∈ range (gn 0), gw 0 j * ((sigma (gx 0 j 0) (gx 0 j 1) (gx 0 j 2) - (gv 0 j 0 * ‖x‖ ^ 2 + gv 0 j 1 * ‖x‖ ^ 2 + gv 0 j 2 * 0 ^ 2)) * g3 (gx 0 j) (‖x‖ ^ 2) (‖x‖ ^ 2) (0 ^ 2)) = ∑ j ∈ range (gn 0), gw 0 j * lap kD ee (gauss (BD (gx 0 j 0))) x
    · refine sum_congr rfl fun j hj => ?_
      --> j : ℕ;  hj : j ∈ range (gn 0)
      --> ⊢ gw 0 j * ((sigma (gx 0 j 0) (gx 0 j 1) (gx 0 j 2) - (gv 0 j 0 * ‖x‖ ^ 2 + gv 0 j 1 * ‖x‖ ^ 2 + gv 0 j 2 * 0 ^ 2)) * g3 (gx 0 j) (‖x‖ ^ 2) (‖x‖ ^ 2) (0 ^ 2)) = gw 0 j * lap kD ee (gauss (BD (gx 0 j 0))) x
      rw [e j hj, lapD]; congr 2
      --> ⊢ … - … = 6 * KN * gx 0 j 0 - 4 * KN * gx 0 j 0 ^ 2 * ‖x‖ ^ 2
      simp [gv, z j (mem_range.1 hj), Numerics.sigma, velA, velB]; left; /-> ⊢ 2 * (KN * (gx 0 j 0 * (gx 0 j 0 + gx 0 j 0))) = 4 * KN * gx 0 j 0 ^ 2 -/ ring
    --> ⊢ (-66.92 * rexp (-0.415 * ‖x‖ ^ 2) + -(↑0 * depth) * rexp (-wL * ‖x‖ ^ 2) + -(↑0 * depth) * rexp (-wL * 0 ^ 2) - rho 0) * ∑ j ∈ range (gn 0), gw 0 j * g3 (gx 0 j) (‖x‖ ^ 2) (‖x‖ ^ 2) (0 ^ 2) = (nucleonForce x - rho 0) * ∑ j ∈ range (gn 0), gw 0 j * g3 (gx 0 j) (‖x‖ ^ 2) (‖x‖ ^ 2) (0 ^ 2)
    · simp [nucleonForce]

lemma gapT (F : Facts) : ∃ C χ, MemLp χ 2 ∧
    ∀ u, ContDiff ℝ ∞ u → HasCompactSupport u → Gap kT dT VT (rho 1) (lam 1 * C) χ u := by
  obtain ⟨-, -, -, l0, -, p0, p1, -, -, z, -, l1, l2, -⟩ := F.1
  --> l0 : 0 ≤ lam 1;  p0 : 0 < g0 1 0;  p1 : 0 < g0 1 1;  z : g0 1 2 = g0 1 1
  --> l1 : 4 * lam 1 * g0 1 1 ≤ velB (g0 1 0) (g0 1 1) (g0 1 1)
  --> l2 : 4 * lam 1 * (2 * g0 1 0 + g0 1 1) ≤ 2 * velA (g0 1 0) (g0 1 1) (g0 1 1) + velB (g0 1 0) (g0 1 1) (g0 1 1)
  have e : ∀ (x : ℕ → ℝ) z, gauss (BT (x 0) (x 1) (x 2)) z = g3 x (sA z) (sB z) (sC z) := fun x z => gaussT _ _ _ z
  have s := fun z : E6 => super_size F (y := 1) (s0 := sA z) (s1 := sB z) (s2 := sC z) (by omega) (sq_nonneg _) (sq_nonneg _) (sq_nonneg _) rfl
  --> s : ∀ (z : E6), 0 < ∑ j ∈ range (gn 1), gw 1 j * g3 (gx 1 j) (sA z) (sB z) (sC z) ∧ ∑ j ∈ range (gn 1), gw 1 j * g3 (gx 1 j) (sA z) (sB z) (sC z) ≤ 1 ∧ g3 (g0 1) (sA z) (sB z) (sC z) ≤ (∑ j ∈ range (gn 1), gw 1 j * g3 (gx 1 j) (sA z) (sB z) (sC z)) ^ 2
  simp only [← e] at s
  --> s : ∀ (z : E6), 0 < ∑ x ∈ range (gn 1), gw 1 x * gauss (BT (gx 1 x 0) (gx 1 x 1) (gx 1 x 2)) z ∧ ∑ x ∈ range (gn 1), gw 1 x * gauss (BT (gx 1 x 0) (gx 1 x 1) (gx 1 x 2)) z ≤ 1 ∧ gauss (BT (g0 1 0) (g0 1 1) (g0 1 2)) z ≤ (∑ x ∈ range (gn 1), gw 1 x * gauss (BT (gx 1 x 0) (gx 1 x 1) (gx 1 x 2)) z) ^ 2
  refine gap_of_super (φ := fun z => ∑ j ∈ range (gn 1), gw 1 j * gauss (BT (gx 1 j 0) (gx 1 j 1) (gx 1 j 2)) z) kT_nonneg potT
    (BT_symm _ _ (g0 1 2)) (BT_coer p0 p1 (z ▸ p1)) l0 (fun v => ?_) (by fun_prop) (fun x => (s x).1) (fun x => (s x).2.1) (fun x => (s x).2.2) fun x => ?_
  --> v : E6
  --> ⊢ lam 1 * ((BT (g0 1 0) (g0 1 1) (g0 1 2)) v) v ≤ kq kT dT ((BT (g0 1 0) (g0 1 1) (g0 1 2)) v)
  · rw [z, BT_self]
    --> ⊢ lam 1 * (g0 1 0 * sA v + g0 1 1 * sB v + g0 1 1 * sC v) ≤ kq kT dT ((BT (g0 1 0) (g0 1 1) (g0 1 1)) v)
    have k := kqT (g0 1 0) (g0 1 1) (g0 1 1) v
    --> k : 4 * kq kT dT ((BT (g0 1 0) (g0 1 1) (g0 1 1)) v) = velA (g0 1 0) (g0 1 1) (g0 1 1) * sA v + velB (g0 1 0) (g0 1 1) (g0 1 1) * sB v + velB (g0 1 0) (g0 1 1) (g0 1 1) * sC v
    have a : 0 ≤ sA v := sq_nonneg _
    have b : 0 ≤ 2 * sB v + 2 * sC v - sA v := by
      simp only [sA, sB, sC]; /-> ⊢ 0 ≤ 2 * ‖v.1‖ ^ 2 + 2 * ‖v.2‖ ^ 2 - ‖v.1 - v.2‖ ^ 2 -/ nlinarith [norm_sub_le v.1 v.2, norm_nonneg (v.1 - v.2), sq_nonneg (‖v.1‖ - ‖v.2‖)]
    linarith [mul_le_mul_of_nonneg_right l1 b, mul_le_mul_of_nonneg_right l2 a]
  --> x : E6
  --> ⊢ 0 ≤ lap kT dT (fun z => ∑ j ∈ range (gn 1), gw 1 j * gauss (BT (gx 1 j 0) (gx 1 j 1) (gx 1 j 2)) z) x + (VT x - rho 1) * ∑ j ∈ range (gn 1), gw 1 j * gauss (BT (gx 1 j 0) (gx 1 j 1) (gx 1 j 2)) x + 1.6 * lam 1 * gauss (BT (g0 1 0) (g0 1 1) (g0 1 2)) x
  · refine (super F (y := 1) (r0 := ‖x.1 - x.2‖) (r1 := ‖x.1‖) (r2 := ‖x.2‖) (by omega) (norm_sub_le _ _)
      (by linarith [norm_sub_norm_le x.1 x.2]) (by linarith [norm_sub_norm_le x.2 x.1, norm_sub_rev x.1 x.2])).trans_eq ?_
    rw [lap_sum _ _ _ _ fun _ => gauss_smooth _]
    simp only [lapT, gaussT, g3, gv, VT, sA, sB, sC, Nat.cast_one, one_mul, Nat.reduceEqDiff, if_true, if_false]

theorem deuteron (F : Facts) : Bnd (kq kD ee) nucleonForce (E2 - d2) ∧ ¬Bnd (kq kD ee) nucleonForce (E2 + d2) := by
  obtain ⟨C, χ, hχ, g⟩ := gapD F
  --> C : ℝ;  χ : Space → ℝ;  hχ : MemLp χ 2 volume
  --> g : ∀ (u : Space → ℝ), ContDiff ℝ ∞ u → HasCompactSupport u → Gap kD ee nucleonForce (rho 0) (lam 0 * C) χ u
  obtain ⟨f0, f1, f2, f3, f4⟩ := F.2.2.1
  --> f0 : ∀ p < dn, 0 < dx p;  f1 : 0 < d2;  f2 : d2 < rho 0 - E2
  --> f3 : dVar + (rho 0 - E2) * |dMean| < d2 * (rho 0 - E2) * dNorm;  f4 : |dMean| < d2 * dNorm
  have c := c3_pos
  --> c : 0 < c3
  have pg : PG fun x => ∑ p ∈ range dn, dc p * gauss (BD (dx p)) x :=
    PG.sum _ fun p hp => (PG.gauss (BD_symm _) (BD_coer (f0 p (mem_range.1 hp)))).smul _
  have e : ∀ a x, gauss (BD a) x = atom 0 a (‖x‖ ^ 2) := fun a x => by simp [gaussD, atom]
  have h1 : ∀ p ∈ range dn, 0 < dx p := fun p hp => f0 p (mem_range.1 hp)
  have h2 : ∀ i ∈ range 3 ×ˢ range dn, 0 < dX i.1 i.2 := fun i hi => by
    --> i : ℕ × ℕ;  hi : i ∈ range 3 ×ˢ range dn  ⊢ 0 < dX i.1 i.2
    have := h1 _ (mem_product.1 hi).2
    --> this : 0 < dx i.2
    unfold dX; /-> ⊢ 0 < if i.1 = 2 then dx i.2 + 0.415 else dx i.2 -/ split_ifs <;> positivity
  refine temple (r := fun x => ∑ i ∈ range 3 ×ˢ range dn, dR i.1 i.2 * atom (am i.1) (dX i.1 i.2) (‖x‖ ^ 2))
    (ε1 := c3 * |dMean|) (ε2 := c3 * dVar) (N0 := c3 * dNorm) potD hχ g pg.h1 (fun v => (pg.der v).h1) (fun x => ?_) ?_ ?_ ?_ f1 f2
    (by linarith [mul_lt_mul_of_pos_left f3 c]) f1 (by linarith [mul_lt_mul_of_pos_left f4 c])
  --> x : Space
  --> ⊢ ∑ i ∈ range 3 ×ˢ range dn, dR i.1 i.2 * atom (am i.1) (dX i.1 i.2) (‖x‖ ^ 2) = lap kD ee (fun x => ∑ p ∈ range dn, dc p * gauss (BD (dx p)) x) x + (nucleonForce x - E2) * ∑ p ∈ range dn, dc p * gauss (BD (dx p)) x
  · rw [lap_sum _ _ _ _ fun _ => gauss_smooth _, sum_product_right, mul_sum, ← sum_add_distrib]
    --> ⊢ ∑ y ∈ range dn, ∑ x_1 ∈ range 3, dR (x_1, y).1 (x_1, y).2 * atom (am (x_1, y).1) (dX (x_1, y).1 (x_1, y).2) (‖x‖ ^ 2) = ∑ x_1 ∈ range dn, (dc x_1 * lap kD ee (gauss (BD (dx x_1))) x + (nucleonForce x - E2) * (dc x_1 * gauss (BD (dx x_1)) x))
    refine sum_congr rfl fun p _ => ?_
    --> p : ℕ;  x✝ : p ∈ range dn
    --> ⊢ ∑ x_1 ∈ range 3, dR (x_1, p).1 (x_1, p).2 * atom (am (x_1, p).1) (dX (x_1, p).1 (x_1, p).2) (‖x‖ ^ 2) = dc p * lap kD ee (gauss (BD (dx p))) x + (nucleonForce x - E2) * (dc p * gauss (BD (dx p)) x)
    simp only [sum_range_succ, sum_range_zero, dR, am, dX, atom, lapD, gaussD, nucleonForce, Nat.reduceEqDiff, if_true, if_false,
      neg_add, add_mul, exp_add]
    --> ⊢ 0 + dc p * (6 * KN * dx p - E2) * ((‖x‖ ^ 2) ^ 0 * rexp (-dx p * ‖x‖ ^ 2)) + dc p * -(4 * KN * dx p ^ 2) * ((‖x‖ ^ 2) ^ 1 * rexp (-dx p * ‖x‖ ^ 2)) + dc p * -66.92 * ((‖x‖ ^ 2) ^ 0 * (rexp (-dx p * ‖x‖ ^ 2) * rexp (-0.415 * ‖x‖ ^ 2))) = dc p * ((6 * KN * dx p - 4 * KN * dx p ^ 2 * ‖x‖ ^ 2) * rexp (-dx p * ‖x‖ ^ 2)) + (-66.92 * rexp (-0.415 * ‖x‖ ^ 2) - E2) * (dc p * rexp (-dx p * ‖x‖ ^ 2))
    ring
  --> ⊢ |∫ (x : Space), (∑ p ∈ range dn, dc p * gauss (BD (dx p)) x) * ∑ i ∈ range 3 ×ˢ range dn, dR i.1 i.2 * atom (am i.1) (dX i.1 i.2) (‖x‖ ^ 2)| ≤ c3 * |dMean|
  · simp only [e]
    --> ⊢ |∫ (x : Space), (∑ x_1 ∈ range dn, dc x_1 * atom 0 (dx x_1) (‖x‖ ^ 2)) * …| ≤ c3 * |dMean|
    rw [(int_pair _ _ dc dx (fun _ => 0) _ _ _ h1 h2).2, abs_mul, abs_of_pos c]
    --> ⊢ c3 * |∑ i ∈ range dn, dc i * ∑ j ∈ range 3 ×ˢ range dn, dR j.1 j.2 * mom (0 + am j.1) (iv (dx i + dX j.1 j.2))| ≤ c3 * |dMean|
    simp only [sum_product, zero_add, dMean, le_refl]
  --> ⊢ ∫ (x : Space), (∑ i ∈ range 3 ×ˢ range dn, dR i.1 i.2 * atom (am i.1) (dX i.1 i.2) (‖x‖ ^ 2)) ^ 2 ≤ c3 * dVar
  · simp only [sq (∑ _ ∈ _, _)]
    --> ⊢ ∫ (x : Space), … * ∑ i ∈ range 3 ×ˢ range dn, dR i.1 i.2 * atom (am i.1) (dX i.1 i.2) (‖x‖ ^ 2) ≤ c3 * dVar
    rw [(int_pair _ _ _ _ _ _ _ _ h2 h2).2]
    --> ⊢ c3 * ∑ i ∈ range 3 ×ˢ range dn, dR i.1 i.2 * ∑ j ∈ range 3 ×ˢ range dn, dR j.1 j.2 * mom (am i.1 + am j.1) (iv (dX i.1 i.2 + dX j.1 j.2)) ≤ c3 * dVar
    simp only [sum_product, dVar, le_refl]
  --> ⊢ c3 * dNorm ≤ ∫ (x : Space), (∑ p ∈ range dn, dc p * gauss (BD (dx p)) x) ^ 2
  · simp only [e, sq (∑ _ ∈ _, _)]
    --> ⊢ c3 * dNorm ≤ ∫ (x : Space), (∑ x_1 ∈ range dn, dc x_1 * atom 0 (dx x_1) (‖x‖ ^ 2)) * ∑ x_1 ∈ range dn, dc x_1 * atom 0 (dx x_1) (‖x‖ ^ 2)
    rw [(int_pair _ _ dc dx (fun _ => 0) dc dx (fun _ => 0) h1 h1).2]
    --> ⊢ c3 * dNorm ≤ c3 * ∑ i ∈ range dn, dc i * ∑ j ∈ range dn, dc j * mom (0 + 0) (iv (dx i + dx j))
    simp only [dNorm, add_zero, le_refl]

end Hyp
end

/-! # Part E. Projecting one distance onto a span of Gaussians -/
noncomputable section
open Real Filter Topology Numerics Finset
namespace Hyp

lemma taylor01 (K : ℕ) : ∀ (f : ℕ → ℝ → ℝ) (M d : ℝ), (∀ n, ∀ t ∈ Set.Icc (0 : ℝ) 1, HasDerivAt (f n) (d * f (n + 1) t) t) →
    (∀ t ∈ Set.Icc (0 : ℝ) 1, |f K t| ≤ M) → ∀ t ∈ Set.Icc (0 : ℝ) 1,
    |f 0 t| ≤ ∑ n ∈ range K, |f n 0| * ((|d| * t) ^ n / n.factorial) + M * ((|d| * t) ^ K / K.factorial) := by
  induction K with
  --> ⊢ ∀ (f : ℕ → ℝ → ℝ) (M d : ℝ), … → (∀ t ∈ Set.Icc 0 1, |f 0 t| ≤ M) → ∀ t ∈ Set.Icc 0 1, |f 0 t| ≤ ∑ n ∈ range 0, … + M * ((|d| * t) ^ 0 / ↑(Nat.factorial 0))
  | zero => intro f M d _ h t ht; /-> f : ℕ → ℝ → ℝ;  M d : ℝ;  a✝ : ∀ (n : ℕ), ∀ t ∈ Set.Icc 0 1, HasDerivAt (f n) (d * f (n + 1) t) t;  h : ∀ t ∈ Set.Icc 0 1, |f 0 t| ≤ M;  t : ℝ;  ht : t ∈ Set.Icc 0 1 -/ simpa using h t ht
  | succ K ih =>
    --> ih : ∀ (f : ℕ → ℝ → ℝ) (M d : ℝ), (∀ (n : ℕ), ∀ t ∈ Set.Icc 0 1, HasDerivAt (f n) (d * f (n + 1) t) t) → (∀ t ∈ Set.Icc 0 1, |f K t| ≤ M) → ∀ t ∈ Set.Icc 0 1, |f 0 t| ≤ ∑ n ∈ range K, |f n 0| * ((|d| * t) ^ n / ↑n.factorial) + M * ((|d| * t) ^ K / ↑K.factorial)
    --> ⊢ ∀ (f : ℕ → ℝ → ℝ) (M d : ℝ), … → (∀ t ∈ Set.Icc 0 1, |f (K + 1) t| ≤ M) → ∀ t ∈ Set.Icc 0 1, |f 0 t| ≤ ∑ n ∈ range (K + 1), … + M * ((|d| * t) ^ (K + 1) / ↑(K + 1).factorial)
    intro f M d hd hM
    --> f : ℕ → ℝ → ℝ;  M d : ℝ;  hd : ∀ (n : ℕ), ∀ t ∈ Set.Icc 0 1, HasDerivAt (f n) (d * f (n + 1) t) t
    --> hM : ∀ t ∈ Set.Icc 0 1, |f (K + 1) t| ≤ M
    have p : ∀ (n : ℕ) t, HasDerivAt (fun t => (|d| * t) ^ (n + 1) / (n + 1).factorial) (|d| * ((|d| * t) ^ n / n.factorial)) t := fun n t =>
      ((((hasDerivAt_id' t).const_mul |d|).fun_pow (n + 1)).div_const _).congr_deriv (by
        --> n : ℕ;  t : ℝ
        --> ⊢ ↑(n + 1) * (|d| * t) ^ (n + 1 - 1) * (|d| * 1) / ↑(n + 1).factorial = |d| * ((|d| * t) ^ n / ↑n.factorial)
        simp only [Nat.factorial_succ, Nat.add_sub_cancel]; push_cast; /-> ⊢ (↑n + 1) * (|d| * t) ^ n * (|d| * 1) / ((↑n + 1) * ↑n.factorial) = |d| * ((|d| * t) ^ n / ↑n.factorial) -/ field_simp)
    simp only [sum_range_succ' _ K, pow_zero]
    --> ⊢ ∀ t ∈ Set.Icc 0 1, |f 0 t| ≤ ∑ k ∈ range K, |f (k + 1) 0| * ((|d| * t) ^ (k + 1) / ↑(k + 1).factorial) + |f 0 0| * (1 / ↑(Nat.factorial 0)) + …
    refine image_norm_le_of_norm_deriv_right_le_deriv_boundary (f := f 0) (fun t ht => (hd 0 t ht).continuousAt.continuousWithinAt)
      (fun t ht => (hd 0 t (Set.Ico_subset_Icc_self ht)).hasDerivWithinAt) (by simp)
      (fun t => ((HasDerivAt.fun_sum fun n _ => (p n t).const_mul |f (n + 1) 0|).add_const _).fun_add ((p K t).const_mul M)) fun t ht => ?_
    --> t : ℝ;  ht : t ∈ Set.Ico 0 1
    --> ⊢ ‖d * f (0 + 1) t‖ ≤ ∑ i ∈ range K, |f (i + 1) 0| * (|d| * ((|d| * t) ^ i / ↑i.factorial)) + M * (|d| * ((|d| * t) ^ K / ↑K.factorial))
    simp only [mul_left_comm _ |d|, ← mul_sum, ← mul_add, norm_eq_abs, abs_mul]
    --> ⊢ |d| * |f (0 + 1) t| ≤ |d| * (∑ i ∈ range K, |f (i + 1) 0| * ((|d| * t) ^ i / ↑i.factorial) + M * ((|d| * t) ^ K / ↑K.factorial))
    exact mul_le_mul_of_nonneg_left (ih (fun n => f (n + 1)) M d (fun n => hd (n + 1)) hM t (Set.Ico_subset_Icc_self ht)) (abs_nonneg _)

/-- A linear functional's values on the atoms, as functions of the exponent. -/
def Chain (f : ℕ → ℝ → ℝ) : Prop := ∀ n x, 0 < x → HasDerivAt (f n) (-f (n + 1) x) x

def In (x : ℝ) (J : ℕ) : Prop := 0 < edge J ∧ edge J ≤ x ∧ x ≤ edge (J + 1)

lemma In.pos {x J} (h : In x J) : 0 < x := h.1.trans_le h.2.1
lemma In.mid {x J} (h : In x J) : In (centre J) J := by
  obtain ⟨a, b, c⟩ := h; /-> a : 0 < edge J;  b : edge J ≤ x;  c : x ≤ edge (J + 1) -/ refine ⟨a, ?_, ?_⟩ <;> unfold centre <;> linarith

lemma Chain.bound {f : ℕ → ℝ → ℝ} (hf : Chain f) {x M : ℝ} {J m K : ℕ} {a : ℕ → ℝ} (hx : In x J)
    (ha : ∀ n, |f n (centre J)| ≤ a n) (hM : ∀ y, In y J → |f (m + K) y| ≤ M) :
    |f m x| ≤ ∑ n ∈ range K, a (m + n) * step J n + M * step J K := by
  have i : ∀ t ∈ Set.Icc (0 : ℝ) 1, In (centre J + (x - centre J) * t) J := by
    intro t ⟨t0, t1⟩
    --> t : ℝ;  t0 : 0 ≤ t;  t1 : t ≤ 1
    obtain ⟨-, b', c'⟩ := hx.mid
    --> b' : edge J ≤ centre J;  c' : centre J ≤ edge (J + 1)
    obtain ⟨a, b, c⟩ := hx
    --> ha : ∀ (n : ℕ), |f n (centre J)| ≤ a✝ n;  a : 0 < edge J;  b : edge J ≤ x;  c : x ≤ edge (J + 1)
    exact ⟨a, by nlinarith, by nlinarith⟩
  have := taylor01 K (fun n t => f (m + n) (centre J + (x - centre J) * t)) M (centre J - x) (fun n t ht =>
    (HasDerivAt.comp t (h₂ := f (m + n)) (hf (m + n) _ (i t ht).pos) (((hasDerivAt_id' t).const_mul (x - centre J)).const_add (centre J))).congr_deriv
      (by rw [add_assoc m]; ring)) (fun t ht => hM _ (i t ht)) 1 (by simp)
  --> this : |f (m + 0) (centre J + (x - centre J) * 1)| ≤ ∑ n ∈ range K, |f (m + n) (centre J + (x - centre J) * 0)| * ((|centre J - x| * 1) ^ n / ↑n.factorial) + M * ((|centre J - x| * 1) ^ K / ↑K.factorial)
  simp only [mul_one, mul_zero, add_zero, add_sub_cancel] at this
  --> this : |f m x| ≤ ∑ x_1 ∈ range K, |f (m + x_1) (centre J)| * (|centre J - x| ^ x_1 / ↑x_1.factorial) + M * (|centre J - x| ^ K / ↑K.factorial)
  have d : |centre J - x| ≤ (edge (J + 1) - edge J) / 2 := by rw [abs_le, centre]; /-> ⊢ -((edge (J + 1) - edge J) / 2) ≤ (edge J + edge (J + 1)) / 2 - x ∧ (edge J + edge (J + 1)) / 2 - x ≤ (edge (J + 1) - edge J) / 2 -/ constructor <;> linarith [hx.2.1, hx.2.2]
  have s : ∀ n {u v : ℝ}, 0 ≤ u → u ≤ v → u * (|centre J - x| ^ n / n.factorial) ≤ v * step J n := fun n u v h0 h =>
    mul_le_mul h (by unfold step; gcongr) (by positivity) (h0.trans h)
  exact this.trans (add_le_add (sum_le_sum fun n _ => s n (abs_nonneg _) (ha _)) (s K ((abs_nonneg _).trans (hM x hx)) le_rfl))

lemma Chain.sum {α : Type} (s : Finset α) (c : α → ℝ) {f : α → ℕ → ℝ → ℝ} (h : ∀ i ∈ s, Chain (f i)) :
    Chain fun n x => ∑ i ∈ s, c i * f i n x := fun n x hx =>
  (HasDerivAt.fun_sum fun i hi => (h i hi n x hx).const_mul (c i)).congr_deriv (by simp)

lemma Chain.sub {f g : ℕ → ℝ → ℝ} (hf : Chain f) (hg : Chain g) : Chain fun n x => f n x - g n x := fun n x hx =>
  ((hf n x hx).fun_sub (hg n x hx)).congr_deriv (by ring)

lemma chain_mom {a : ℝ} (ha : 0 ≤ a) : Chain fun n x => mom n (iv (x + a)) := by
  intro n x hx
  --> n : ℕ;  x : ℝ;  hx : 0 < x
  --> ⊢ HasDerivAt ((fun n x => mom n (iv (x + a))) n) (-(fun n x => mom n (iv (x + a))) (n + 1) x) x
  have h : 0 < x + a := by positivity
  have s := sqrt_pos.2 h
  --> s : 0 < √(x + a)
  have d : HasDerivAt (fun x => iv (x + a)) (-iv (x + a) ^ 3 / 2) x := by
    refine ((hasDerivAt_const x 1).div (((hasDerivAt_id' x).add_const a).sqrt h.ne') s.ne').congr_deriv ?_
    --> ⊢ (0 * √(x + a) - 1 * (1 / (2 * √(x + a)))) / √(x + a) ^ 2 = -iv (x + a) ^ 3 / 2
    unfold iv; field_simp; /-> ⊢ 0 * √(x + a) ^ 2 * 2 - 1 = -1 -/ ring
  exact ((d.fun_pow (2 * n + 3)).const_mul (rising n)).congr_deriv (by simp [mom, rising_succ]; /-> ⊢ rising n * ((2 * ↑n + 3) * iv (x + a) ^ (2 * n + 2) * (-iv (x + a) ^ 3 / 2)) = -((↑n + 3 / 2) * rising n * iv (x + a) ^ (2 * (n + 1) + 3)) -/ ring)

lemma mom_anti (n : ℕ) {x y : ℝ} (hx : 0 < x) (h : x ≤ y) : mom n (iv y) ≤ mom n (iv x) := by
  have := rising_pos n
  --> this : 0 < rising n
  unfold mom iv; /-> ⊢ rising n * (1 / √y) ^ (2 * n + 3) ≤ rising n * (1 / √x) ^ (2 * n + 3) -/ gcongr

lemma edge_pos (F : Facts) (J) : 0 < edge J := mul_pos F.2.2.2.1.1 (pow_pos F.2.2.2.1.2.1 _)

/-- An exponent that the cubature can handle. -/
def Cov (x : ℝ) : Prop := In x (cell x) ∧ ∃ J < used, cell x = low + J

lemma cov_of (F : Facts) {x : ℝ} (h : covered x = 1) : Cov x := by
  simp only [covered, ite_eq_left_iff, zero_ne_one, imp_false, not_not] at h
  --> h : low ≤ cell x ∧ cell x < low + used ∧ edge (cell x) ≤ x ∧ x ≤ edge (cell x + 1)
  exact ⟨⟨edge_pos F _, h.2.2⟩, cell x - low, by omega, by omega⟩

lemma base_cov (F : Facts) {k} (hk : k ∈ range nk) : Cov (base k) := cov_of F (F.2.2.2.1.2.2.2.2.2.1 k (mem_range.1 hk)).1
lemma heft_pos (F : Facts) {k} (hk : k ∈ range nk) : 0 < heft k := (F.2.2.2.1.2.2.2.2.2.1 k (mem_range.1 hk)).2
lemma base_pos (F : Facts) {k} (hk : k ∈ range nk) : 0 < base k := (base_cov F hk).1.pos

lemma in_two (F : Facts) {x : ℝ} {U} (a : edge U ≤ x) (b : x ≤ edge (U + 2)) : In x U ∨ In x (U + 1) :=
  (le_total x (edge (U + 1))).imp (fun h => ⟨edge_pos F _, a, h⟩) fun h => ⟨edge_pos F _, h, b⟩

lemma rule_le (F : Facts) (m) {x J} (hx : In x J) : |rule m x - mom m (iv x)| ≤ ruleError m J := by
  have p := fun i (hi : i ∈ range ns) => F.2.2.2.1.2.2.2.2.1 i (mem_range.1 hi)
  --> p : ∀ i ∈ range ns, 0 ≤ pt i ∧ 0 ≤ pw i
  have c : Chain fun n x => rule n x - mom n (iv x) := by
    refine Chain.sub (Chain.sum _ pw (f := fun i n x => atom n x (pt i)) fun i _ n x _ => ?_) (by simpa using chain_mom le_rfl)
    --> hx : In x✝² J;  i : ℕ;  x✝¹ : i ∈ range ns;  n : ℕ;  x✝ : 0 < x
    --> ⊢ HasDerivAt ((fun n x => atom n x (pt i)) n) (-(fun n x => atom n x (pt i)) (n + 1) x) x
    exact (((hasDerivAt_neg' x).mul_const (pt i)).exp.const_mul (pt i ^ n)).congr_deriv (by unfold atom; /-> ⊢ pt i ^ n * (rexp (-x * pt i) * (-1 * pt i)) = -(fun n x => pt i ^ n * rexp (-x * pt i)) (n + 1) x -/ ring)
  refine c.bound (a := ruleAt J) hx (fun n => le_of_eq ?_) fun y hy => (abs_sub _ _).trans (add_le_add ?_ ?_)
  --> n : ℕ  ⊢ |rule n (centre J) - mom n (iv (centre J))| = ruleAt J n
  · simp only [ruleAt, rule, damped, atom, mul_left_comm]
  --> y : ℝ;  hy : In y J  ⊢ |rule (m + 2 * degree) y| ≤ rule (m + 2 * degree) (edge J)
  · refine (abs_sum_le_sum_abs _ _).trans (sum_le_sum fun i hi => ?_)
    --> i : ℕ;  hi : i ∈ range ns
    --> ⊢ |pw i * atom (m + 2 * degree) y (pt i)| ≤ pw i * atom (m + 2 * degree) (edge J) (pt i)
    obtain ⟨a, b⟩ := p i hi
    --> a : 0 ≤ pt i;  b : 0 ≤ pw i
    have := hy.2.1
    --> this : edge J ≤ y
    unfold atom
    --> ⊢ |pw i * (pt i ^ (m + 2 * degree) * rexp (-y * pt i))| ≤ pw i * (pt i ^ (m + 2 * degree) * rexp (-edge J * pt i))
    rw [abs_of_nonneg (by positivity)]; /-> ⊢ pw i * (pt i ^ (m + 2 * degree) * rexp (-y * pt i)) ≤ pw i * (pt i ^ (m + 2 * degree) * rexp (-edge J * pt i)) -/ gcongr
  --> y : ℝ;  hy : In y J  ⊢ |mom (m + 2 * degree) (iv y)| ≤ mom (m + 2 * degree) (iv (edge J))
  · rw [abs_of_pos (mom_pos _ hy.pos)]; /-> ⊢ mom (m + 2 * degree) (iv y) ≤ mom (m + 2 * degree) (iv (edge J)) -/ exact mom_anti _ hy.1 hy.2.1

lemma miss_le (F : Facts) (m) {x k} (hx : Cov x) (hk : k ∈ range nk) : |rule m (x + base k) - mom m (iv (x + base k))| ≤ miss m (cell x) k := by
  obtain ⟨⟨-, a, b⟩, J, hJ, e⟩ := hx
  --> a : edge (cell x) ≤ x;  b : x ≤ edge (cell x + 1);  J : ℕ;  hJ : J < used;  e : cell x = low + J
  obtain ⟨c, d⟩ := F.2.2.2.1.2.2.2.2.2.2.2.1 J hJ k (mem_range.1 hk)
  --> c : edge (sumCell (low + J) k) ≤ edge (low + J) + base k
  --> d : edge (low + J + 1) + base k ≤ edge (sumCell (low + J) k + 2)
  rw [← e] at c d
  --> c : edge (sumCell (cell x) k) ≤ edge (cell x) + base k
  --> d : edge (cell x + 1) + base k ≤ edge (sumCell (cell x) k + 2)
  rcases in_two F (x := x + base k) (c.trans (by linarith)) (le_trans (by linarith) d) with h | h
  --> h : In (x + base k) (sumCell (cell x) k)
  exacts [le_max_of_le_left (rule_le F m h), le_max_of_le_right (rule_le F m h)]

def fv (n : ℕ) (x : ℝ) (j : ℕ) : ℝ := ∑ k ∈ range nk, white j k * mom n (iv (x + base k))
def lv (n : ℕ) (x : ℝ) (k : ℕ) : ℝ := ∑ j ∈ range nk, white j k * fv n x j
def er (n : ℕ) (x : ℝ) (m : ℕ) (y : ℝ) : ℝ := mom (n + m) (iv (x + y)) - ∑ j ∈ range nk, fv m y j * fv n x j

lemma er_comm (n x m y) : er n x m y = er m y n x := by simp only [er, add_comm, mul_comm]

lemma chain_fv (F : Facts) (j) : Chain fun n x => fv n x j := Chain.sum _ _ fun _ hk => chain_mom (base_pos F hk).le

lemma whiteAt_eq (J n) {j} (hj : j ∈ range nk) : whiteAt J n j = fv n (centre J) j :=
  sum_subset (range_subset_range.2 (mem_range.1 hj)) fun k _ h => by rw [white, if_neg (by rw [mem_range] at h; omega), zero_mul]

/-- Bessel's inequality. -/
lemma er_psd (F : Facts) (n m) {x y : ℝ} (hx : 0 < x) (hy : 0 < y) (s t : ℝ) :
    0 ≤ s ^ 2 * er n x n x + 2 * s * t * er n x m y + t ^ 2 * er m y m y := by
  let p := fun j => s * fv n x j + t * fv m y j
  let u := fun k => ∑ j ∈ range nk, p j * white j k
  have U : ∀ g : ℕ → ℝ, ∑ k ∈ range nk, u k * g k = ∑ j ∈ range nk, p j * ∑ k ∈ range nk, white j k * g k := fun g => by
    --> g : ℕ → ℝ  ⊢ ∑ k ∈ range nk, u k * g k = ∑ j ∈ range nk, p j * ∑ k ∈ range nk, white j k * g k
    simp only [u, sum_mul, mul_sum, mul_assoc]; /-> ⊢ ∑ x ∈ range nk, ∑ x_1 ∈ range nk, p x_1 * (white x_1 x * g x) = ∑ x ∈ range nk, ∑ i ∈ range nk, p x * (white x i * g i) -/ exact sum_comm
  have pos : ∀ i ∈ (univ : Finset Bool).disjSum (range nk), 0 < Sum.elim (fun b => cond b x y) base i := by
    rintro (b | k) h
    --> b : Bool;  h : Sum.inl b ∈ univ.disjSum (range nk)
    --> ⊢ 0 < Sum.elim (fun b => bif b then x else y) base (Sum.inl b)
    · cases b <;> assumption
    --> k : ℕ;  h : Sum.inr k ∈ univ.disjSum (range nk)
    --> ⊢ 0 < Sum.elim (fun b => bif b then x else y) base (Sum.inr k)
    · exact base_pos F (by simpa using h)
  have I := (int_pair _ _ (Sum.elim (fun b => cond b (-s) (-t)) u) _ (Sum.elim (fun b => cond b n m) fun _ => 0)
    (Sum.elim (fun b => cond b (-s) (-t)) u) _ (Sum.elim (fun b => cond b n m) fun _ => 0) pos pos).2
  have I := nonneg_of_mul_nonneg_right ((integral_nonneg fun v => mul_self_nonneg _).trans_eq I) c3_pos
  --> I : 0 ≤ ∑ i ∈ univ.disjSum (range nk), Sum.elim (fun b => bif b then -s else -t) u i * ∑ j ∈ univ.disjSum (range nk), Sum.elim (fun b => bif b then -s else -t) u j * mom (Sum.elim (fun b => bif b then n else m) (fun x => 0) i + Sum.elim (fun b => bif b then n else m) (fun x => 0) j) (iv (Sum.elim (fun b => bif b then x else y) base i + Sum.elim (fun b => bif b then x else y) base j))
  have h := F.2.2.2.1.2.2.2.2.2.2.1 p
  have e1 : ∑ i ∈ range nk, ∑ j ∈ range nk, p i * (((if i = j then 1 else 0 : ℕ) : ℝ) - ∑ k ∈ range nk, white i k * whiteLap j k) * p j =
      ∑ j ∈ range nk, p j * p j - ∑ k ∈ range nk, u k * ∑ l ∈ range nk, u l * mom 0 (iv (base k + base l)) := by
    simp only [U, mul_sub, sub_mul, sum_sub_distrib]
    --> ⊢ ∑ x ∈ range nk, ∑ x_1 ∈ range nk, p x * ↑(if x = x_1 then 1 else 0) * p x_1 - ∑ x ∈ range nk, ∑ x_1 ∈ range nk, (p x * ∑ k ∈ range nk, white x k * whiteLap x_1 k) * p x_1 = ∑ j ∈ range nk, p j * p j - ∑ j ∈ range nk, p j * ∑ k ∈ range nk, white j k * ∑ j ∈ range nk, p j * ∑ k_1 ∈ range nk, white j k_1 * mom 0 (iv (base k + base k_1))
    congr 1
    --> ⊢ ∑ x ∈ range nk, ∑ x_1 ∈ range nk, p x * ↑(if x = x_1 then 1 else 0) * p x_1 = ∑ j ∈ range nk, p j * p j
    · exact sum_congr rfl fun i hi => by simp [mem_range.1 hi]
    --> ⊢ ∑ x ∈ range nk, ∑ x_1 ∈ range nk, (p x * ∑ k ∈ range nk, white x k * whiteLap x_1 k) * p x_1 = ∑ j ∈ range nk, p j * ∑ k ∈ range nk, white j k * ∑ j ∈ range nk, p j * ∑ k_1 ∈ range nk, white j k_1 * mom 0 (iv (base k + base k_1))
    · refine sum_congr rfl fun i _ => ?_
      --> i : ℕ;  x✝ : i ∈ range nk
      --> ⊢ ∑ x ∈ range nk, (p i * ∑ k ∈ range nk, white i k * whiteLap x k) * p x = p i * ∑ k ∈ range nk, white i k * …
      simp only [show ∀ j k, ∑ l ∈ range nk, white j l * mom 0 (iv (base k + base l)) = whiteLap j k from fun _ _ => rfl]
      --> ⊢ … = p i * ∑ x ∈ range nk, white i x * ∑ x_1 ∈ range nk, p x_1 * whiteLap x_1 x
      simp only [mul_sum, sum_mul]
      --> ⊢ ∑ x ∈ range nk, ∑ i_1 ∈ range nk, p i * (white i i_1 * whiteLap x i_1) * p x = ∑ x ∈ range nk, ∑ i_1 ∈ range nk, p i * (white i x * (p i_1 * whiteLap i_1 x))
      rw [sum_comm]; /-> ⊢ ∑ y ∈ range nk, ∑ x ∈ range nk, p i * (white i y * whiteLap x y) * p x = … -/ exact sum_congr rfl fun _ _ => sum_congr rfl fun _ _ => by ring
  rw [e1] at h
  --> h : 0 ≤ ∑ j ∈ range nk, p j * p j - ∑ k ∈ range nk, u k * ∑ l ∈ range nk, u l * mom 0 (iv (base k + base l))
  have e2 : ∀ n x, ∑ k ∈ range nk, u k * mom n (iv (x + base k)) = ∑ j ∈ range nk, p j * fv n x j := fun n x => U _
  simp only [sum_disjSum, Fintype.sum_bool, Sum.elim_inl, Sum.elim_inr, cond_true, cond_false, add_zero, zero_add, mul_add,
    sum_add_distrib, add_comm (base _) x, add_comm (base _) y, mul_left_comm (u _) (-s), mul_left_comm (u _) (-t), ← mul_sum, e2 n x, e2 m y,
    add_comm m n, add_comm y x] at I
  --> I : 0 ≤ -s * (-s * mom (n + n) (iv (x + x))) + -t * (-s * mom (n + m) (iv (x + y))) + -s * ∑ j ∈ range nk, p j * fv n x j + (-s * (-t * mom (n + m) (iv (x + y))) + -t * (-t * mom (m + m) (iv (y + y))) + -t * ∑ j ∈ range nk, p j * fv m y j) + (-s * ∑ j ∈ range nk, p j * fv n x j + -t * ∑ j ∈ range nk, p j * fv m y j + ∑ x ∈ range nk, u x * ∑ x_1 ∈ range nk, u x_1 * mom 0 (iv (base x + base x_1)))
  have e3 : 2 * s * ∑ j ∈ range nk, p j * fv n x j + 2 * t * ∑ j ∈ range nk, p j * fv m y j = ∑ j ∈ range nk, p j * p j +
      s ^ 2 * ∑ j ∈ range nk, fv n x j * fv n x j + 2 * s * t * ∑ j ∈ range nk, fv m y j * fv n x j + t ^ 2 * ∑ j ∈ range nk, fv m y j * fv m y j := by
    simp only [mul_sum, ← sum_add_distrib, p]; /-> ⊢ ∑ x_1 ∈ range nk, (2 * s * ((s * fv n x x_1 + t * fv m y x_1) * fv n x x_1) + 2 * t * ((s * fv n x x_1 + t * fv m y x_1) * fv m y x_1)) = ∑ x_1 ∈ range nk, ((s * fv n x x_1 + t * fv m y x_1) * (s * fv n x x_1 + t * fv m y x_1) + s ^ 2 * (fv n x x_1 * fv n x x_1) + 2 * s * t * (fv m y x_1 * fv n x x_1) + t ^ 2 * (fv m y x_1 * fv m y x_1)) -/ exact sum_congr rfl fun _ _ => by ring
  unfold er; /-> ⊢ 0 ≤ s ^ 2 * (mom (n + n) (iv (x + x)) - ∑ j ∈ range nk, fv n x j * fv n x j) + 2 * s * t * (mom (n + m) (iv (x + y)) - ∑ j ∈ range nk, fv m y j * fv n x j) + t ^ 2 * (mom (m + m) (iv (y + y)) - ∑ j ∈ range nk, fv m y j * fv m y j) -/ linarith

lemma er_nonneg (F : Facts) (n) {x : ℝ} (hx : 0 < x) : 0 ≤ er n x n x := by simpa using er_psd F n n hx hx 1 0

lemma er_cauchy (F : Facts) (n m) {x y : ℝ} (hx : 0 < x) (hy : 0 < y) : |er n x m y| ≤ √(er n x n x) * √(er m y m y) := by
  rw [← sqrt_mul (er_nonneg F n hx)]
  --> ⊢ |er n x m y| ≤ √(er n x n x * er m y m y)
  have := discrim_le_zero (a := er n x n x) (b := 2 * er n x m y) (c := er m y m y) fun s => by linarith [er_psd F n m hx hy s 1]
  --> this : discrim (er n x n x) (2 * er n x m y) (er m y m y) ≤ 0
  exact abs_le_sqrt (by unfold discrim at this; /-> this : (2 * er n x m y) ^ 2 - 4 * er n x n x * er m y m y ≤ 0  ⊢ er n x m y ^ 2 ≤ er n x n x * er m y m y -/ linarith)

lemma er_step (F : Facts) {m J} {x y C : ℝ} (hy : 0 < y) (C0 : 0 ≤ C) (h : ∀ n x, 0 < x → |er n x m y| ≤ √(er n x n x) * C) (n) (hx : In x J) :
    |er n x m y| ≤ distance n J * C := by
  have c : Chain fun n x => er n x m y :=
    Chain.sub (fun n x hx => by simpa only [add_right_comm n m] using chain_mom hy.le (n + m) x hx) (Chain.sum _ _ fun j _ => chain_fv F j)
  refine (c.bound (a := fun n => distanceAt J n * C) (M := Numerics.length (n + degree) J * C) (K := degree) hx (fun n => (h n _ hx.mid.pos).trans_eq ?_)
    fun z hz => (h _ z hz.pos).trans (mul_le_mul_of_nonneg_right (sqrt_le_sqrt ?_) C0)).trans_eq ?_
  --> ⊢ √(er n (centre J) n (centre J)) * C = distanceAt J n * C
  · rw [distanceAt, er]; congr 3; /-> ⊢ ∑ j ∈ range nk, fv n (centre J) j * fv n (centre J) j = ∑ j ∈ range nk, whiteAt J n j * whiteAt J n j -/ exact sum_congr rfl fun j hj => by rw [whiteAt_eq J n hj]
  --> z : ℝ;  hz : In z J
  --> ⊢ er (n + degree) z (n + degree) z ≤ mom (n + degree + (n + degree)) (iv (edge J + edge J))
  · exact (sub_le_self _ (sum_nonneg fun _ _ => mul_self_nonneg _)).trans (mom_anti _ (add_pos hz.1 hz.1) (add_le_add hz.2.1 hz.2.1))
  --> ⊢ ∑ n_1 ∈ range degree, distanceAt J (n + n_1) * C * step J n_1 + length (n + degree) J * C * step J degree = distance n J * C
  · simp only [distance, add_mul, sum_mul, mul_right_comm]

lemma distance_nonneg (m) {x J} (hx : In x J) : 0 ≤ distance m J := by
  have : 0 ≤ edge (J + 1) - edge J := by linarith [hx.2.1, hx.2.2]
  unfold distance distanceAt Numerics.length step; /-> ⊢ 0 ≤ ∑ n ∈ range degree, √(mom (m + n + (m + n)) (iv (centre J + centre J)) - ∑ j ∈ range nk, whiteAt J (m + n) j * whiteAt J (m + n) j) * (((edge (J + 1) - edge J) / 2) ^ n / ↑n.factorial) + √(mom (m + degree + (m + degree)) (iv (edge J + edge J))) * (((edge (J + 1) - edge J) / 2) ^ degree / ↑degree.factorial) -/ positivity

lemma er_le (F : Facts) (n m) {x y J U} (hx : In x J) (hy : In y U) : |er n x m y| ≤ distance n J * distance m U :=
  er_step F hy.pos (distance_nonneg m hy) (fun n x hx => by
    --> ⊢ |er n x m y| ≤ √(er n x n x) * distance m U
    rw [er_comm, mul_comm]; exact er_step F hx (sqrt_nonneg _) (fun m y hy => er_cauchy F m n hy hx) m hy) n hx

lemma lv_le (F : Facts) (m) {x J} (hx : In x J) : ∑ k ∈ range nk, heft k * |lv m x k| ≤ spread m J := by
  have : ∀ k, ∃ σ : ℝ, |σ| = 1 ∧ |lv m x k| = σ * lv m x k := fun k => by
    --> k : ℕ  ⊢ ∃ σ, |σ| = 1 ∧ |lv m x k| = σ * lv m x k
    rcases abs_cases (lv m x k) with h | h
    --> h : |lv m x k| = lv m x k ∧ 0 ≤ lv m x k
    exacts [⟨1, by simp, by simp [h.1]⟩, ⟨-1, by simp, by simp [h.1]⟩]
  choose σ s1 s2 using this
  --> σ : ℕ → ℝ;  s1 : ∀ (k : ℕ), |σ k| = 1;  s2 : ∀ (k : ℕ), |lv m x k| = σ k * lv m x k
  have c : Chain fun n x => ∑ k ∈ range nk, heft k * σ k * lv n x k := Chain.sum _ _ fun k _ => Chain.sum _ _ fun j _ => chain_fv F j
  have b : ∀ n y, |∑ k ∈ range nk, heft k * σ k * lv n y k| ≤ ∑ k ∈ range nk, heft k * |lv n y k| := fun n y =>
    (abs_sum_le_sum_abs _ _).trans_eq (sum_congr rfl fun k hk => by rw [abs_mul, abs_mul, s1, abs_of_pos (heft_pos F hk), mul_one])
  simp only [s2, ← mul_assoc]
  --> ⊢ ∑ x_1 ∈ range nk, heft x_1 * σ x_1 * lv m x x_1 ≤ spread m J
  refine (le_abs_self _).trans (c.bound (a := spreadAt J) hx (fun n => (b _ _).trans_eq (sum_congr rfl fun k _ => ?_)) fun y hy => (b _ _).trans ?_)
  --> n k : ℕ;  x✝ : k ∈ range nk
  --> ⊢ heft k * |lv n (centre J) k| = heft k * |∑ j ∈ range (nk - k), white (k + j) k * whiteAt J n (k + j)|
  · rw [← sum_Ico_eq_sum_range (fun j => white j k * whiteAt J n j), lv]; congr 2
    --> ⊢ ∑ j ∈ range nk, white j k * fv n (centre J) j = ∑ k_1 ∈ Ico k nk, white k_1 k * whiteAt J n k_1
    refine (sum_subset_zero_on_sdiff (fun j hj => mem_range.2 (mem_Ico.1 hj).2) (fun j hj => ?_) fun j hj => ?_).symm
    --> j : ℕ;  hj : j ∈ range nk \ Ico k nk  ⊢ white j k * fv n (centre J) j = 0
    · rw [white, if_neg (by simp at hj; omega), zero_mul]
    --> j : ℕ;  hj : j ∈ Ico k nk  ⊢ white j k * whiteAt J n j = white j k * fv n (centre J) j
    · rw [whiteAt_eq J n (mem_range.2 (mem_Ico.1 hj).2)]
  --> y : ℝ;  hy : In y J
  --> ⊢ ∑ k ∈ range nk, heft k * |lv (m + degree) y k| ≤ spreadMax * length (m + degree) J
  · rw [spreadMax, sum_mul]
    --> ⊢ … ≤ ∑ i ∈ range nk, heft i * √(∑ j ∈ range nk, white j i ^ 2) * length (m + degree) J
    refine sum_le_sum fun k hk => ?_
    --> k : ℕ;  hk : k ∈ range nk
    --> ⊢ heft k * |lv (m + degree) y k| ≤ heft k * √(∑ j ∈ range nk, white j k ^ 2) * length (m + degree) J
    rw [mul_assoc, Numerics.length, ← sqrt_mul (by positivity)]
    --> ⊢ heft k * |lv (m + degree) y k| ≤ heft k * √((∑ j ∈ range nk, white j k ^ 2) * mom (m + degree + (m + degree)) (iv (edge J + edge J)))
    refine mul_le_mul_of_nonneg_left (abs_le_sqrt ((sum_mul_sq_le_sq_mul_sq _ _ _).trans (mul_le_mul_of_nonneg_left ?_ (by positivity)))) (heft_pos F hk).le
    --> ⊢ ∑ i ∈ range nk, fv (m + degree) y i ^ 2 ≤ mom (m + degree + (m + degree)) (iv (edge J + edge J))
    simp only [sq]
    --> ⊢ ∑ x ∈ range nk, fv (m + degree) y x * fv (m + degree) y x ≤ …
    exact (sub_nonneg.1 (er_nonneg F _ hy.pos)).trans (mom_anti _ (add_pos hy.1 hy.1) (add_le_add hy.2.1 hy.2.1))

/-- The coefficients of an atom's projection, computed from its values at the points. -/
def co (n : ℕ) (x : ℝ) (k : ℕ) : ℝ := ∑ i ∈ range ns, atom n x (pt i) * Numerics.lift i k

lemma inverse_mom (n x k) : ∑ l ∈ range nk, Numerics.inverse k l * mom n (iv (x + base l)) = lv n x k := by
  simp only [Numerics.inverse, lv, fv, sum_mul, mul_sum, mul_assoc]; /-> ⊢ ∑ l ∈ range nk, ∑ x_1 ∈ range nk, white x_1 k * (white x_1 l * mom n (iv (x + base l))) = ∑ j ∈ range nk, ∑ i ∈ range nk, white j k * (white j i * mom n (iv (x + base i))) -/ exact sum_comm

lemma co_eq (n x k) : co n x k = lv n x k + ∑ l ∈ range nk, Numerics.inverse k l * (rule n (x + base l) - mom n (iv (x + base l))) := by
  simp only [mul_sub, sum_sub_distrib, inverse_mom, add_sub_cancel]
  --> ⊢ co n x k = ∑ x_1 ∈ range nk, inverse k x_1 * rule n (x + base x_1)
  simp only [co, Numerics.lift, rule, mul_sum]
  --> ⊢ ∑ i ∈ range ns, ∑ i_1 ∈ range nk, atom n x (pt i) * (inverse k i_1 * sample i i_1) = ∑ x_1 ∈ range nk, ∑ i ∈ range ns, inverse k x_1 * (pw i * atom n (x + base x_1) (pt i))
  rw [sum_comm]
  --> ⊢ ∑ y ∈ range nk, ∑ x_1 ∈ range ns, atom n x (pt x_1) * (inverse k y * sample x_1 y) = …
  exact sum_congr rfl fun _ _ => sum_congr rfl fun _ _ => by simp only [sample, atom, neg_add, add_mul, exp_add]; /-> x✝² : x✝³ ∈ range nk;  x✝ : x✝¹ ∈ range ns  ⊢ pt x✝¹ ^ n * rexp (-x * pt x✝¹) * (inverse k x✝³ * (pw x✝¹ * rexp (-base x✝³ * pt x✝¹))) = inverse k x✝³ * (pw x✝¹ * (pt x✝¹ ^ n * (rexp (-x * pt x✝¹) * rexp (-base x✝³ * pt x✝¹)))) -/ ring

lemma co_le (F : Facts) (m) {x} (hx : Cov x) : ∑ k ∈ range nk, heft k * |co m x k| ≤ cost 1 m (cell x) := by
  rw [cost, if_neg one_ne_zero]
  --> ⊢ ∑ k ∈ range nk, heft k * |co m x k| ≤ max (side m (cell x)) (spread m (cell x) + ∑ l ∈ range nk, column l * miss m (cell x) l)
  refine le_max_of_le_right (le_trans ?_ (add_le_add (lv_le F m hx.1) le_rfl))
  --> ⊢ ∑ k ∈ range nk, heft k * |co m x k| ≤ ∑ k ∈ range nk, heft k * |lv m x k| + …
  simp only [column, sum_mul]
  --> ⊢ ∑ k ∈ range nk, heft k * |co m x k| ≤ ∑ k ∈ range nk, heft k * |lv m x k| + ∑ l ∈ range nk, ∑ i ∈ range nk, heft i * |inverse i l| * miss m (cell x) l
  rw [sum_comm, ← sum_add_distrib]
  --> ⊢ ∑ k ∈ range nk, heft k * |co m x k| ≤ ∑ x_1 ∈ range nk, (heft x_1 * |lv m x x_1| + ∑ x_2 ∈ range nk, heft x_1 * |inverse x_1 x_2| * miss m (cell x) x_2)
  refine sum_le_sum fun k hk => ?_
  --> k : ℕ;  hk : k ∈ range nk
  --> ⊢ heft k * |co m x k| ≤ heft k * |lv m x k| + ∑ x_1 ∈ range nk, heft k * |inverse k x_1| * miss m (cell x) x_1
  simp only [mul_assoc, ← mul_sum, ← mul_add, co_eq]
  --> ⊢ heft k * |lv m x k + ∑ l ∈ range nk, inverse k l * (rule m (x + base l) - mom m (iv (x + base l)))| ≤ heft k * (|lv m x k| + ∑ i ∈ range nk, |inverse k i| * miss m (cell x) i)
  refine mul_le_mul_of_nonneg_left ((abs_add_le _ _).trans (add_le_add le_rfl ((abs_sum_le_sum_abs _ _).trans (sum_le_sum fun l hl => ?_)))) (heft_pos F hk).le
  --> l : ℕ;  hl : l ∈ range nk
  --> ⊢ |inverse k l * (rule m (x + base l) - mom m (iv (x + base l)))| ≤ |inverse k l| * miss m (cell x) l
  rw [abs_mul]; /-> ⊢ |inverse k l| * |rule m (x + base l) - mom m (iv (x + base l))| ≤ |inverse k l| * miss m (cell x) l -/ exact mul_le_mul_of_nonneg_left (miss_le F m hx hl) (abs_nonneg _)

lemma miss_sum_nonneg (F : Facts) (m) {x} (hx : Cov x) : 0 ≤ ∑ k ∈ range nk, miss m (cell x) k / heft k :=
  sum_nonneg fun _ hk => div_nonneg ((abs_nonneg _).trans (miss_le F m hx hk)) (heft_pos F hk).le

lemma cost_nonneg (F : Facts) (r m) {x} (hx : Cov x) : 0 ≤ cost r m (cell x) := by
  rw [cost]; split_ifs
  --> h✝ : r = 0  ⊢ 0 ≤ own m (cell x)
  · exact add_nonneg (distance_nonneg m hx.1) (div_nonneg (miss_sum_nonneg F m hx) F.2.2.2.1.2.2.1.le)
  --> h✝ : ¬r = 0
  --> ⊢ 0 ≤ max (side m (cell x)) (spread m (cell x) + ∑ l ∈ range nk, column l * miss m (cell x) l)
  · exact (sum_nonneg fun k hk => mul_nonneg (heft_pos F hk).le (abs_nonneg _)).trans (co_le F m hx)

/-- The overlap of an atom's projection error with another atom. -/
def defect (n : ℕ) (x : ℝ) (m : ℕ) (y : ℝ) : ℝ := mom (n + m) (iv (x + y)) - ∑ k ∈ range nk, co n x k * mom m (iv (base k + y))

lemma defect_le (F : Facts) (n m) {x y U} (hx : Cov x) (hy : In y U) : |defect n x m y| ≤ cost 0 n (cell x) * test m U := by
  have e : defect n x m y = er n x m y - ∑ l ∈ range nk, (rule n (x + base l) - mom n (iv (x + base l))) * lv m y l := by
    simp only [defect, er, co_eq, add_mul, sum_add_distrib, sub_sub, add_comm (base _) y]
    --> ⊢ mom (n + m) (iv (x + y)) - (∑ x_1 ∈ range nk, lv n x x_1 * mom m (iv (y + base x_1)) + ∑ x_1 ∈ range nk, (∑ l ∈ range nk, inverse x_1 l * …) * mom m (iv (y + base x_1))) = mom (n + m) (iv (x + y)) - (∑ j ∈ range nk, fv m y j * fv n x j + ∑ l ∈ range nk, (rule n (x + base l) - mom n (iv (x + base l))) * lv m y l)
    congr 2
    --> ⊢ ∑ x_1 ∈ range nk, lv n x x_1 * mom m (iv (y + base x_1)) = ∑ j ∈ range nk, fv m y j * fv n x j
    · simp only [lv, show ∀ j, fv m y j = _ from fun j => fv.eq_1 m y j, sum_mul]
      --> ⊢ ∑ x_1 ∈ range nk, ∑ i ∈ range nk, white i x_1 * fv n x i * mom m (iv (y + base x_1)) = ∑ x_1 ∈ range nk, ∑ i ∈ range nk, white x_1 i * mom m (iv (y + base i)) * fv n x x_1
      rw [sum_comm]; /-> ⊢ ∑ y_1 ∈ range nk, ∑ x_1 ∈ range nk, white y_1 x_1 * fv n x y_1 * mom m (iv (y + base x_1)) = … -/ exact sum_congr rfl fun _ _ => sum_congr rfl fun _ _ => by ring
    --> ⊢ ∑ x_1 ∈ range nk, (∑ l ∈ range nk, inverse x_1 l * (rule n (x + base l) - mom n (iv (x + base l)))) * mom m (iv (y + base x_1)) = ∑ l ∈ range nk, (rule n (x + base l) - mom n (iv (x + base l))) * lv m y l
    · simp only [← inverse_mom, sum_mul, mul_sum]
      --> ⊢ ∑ x_1 ∈ range nk, ∑ i ∈ range nk, inverse x_1 i * (rule n (x + base i) - mom n (iv (x + base i))) * mom m (iv (y + base x_1)) = ∑ x_1 ∈ range nk, ∑ i ∈ range nk, (rule n (x + base x_1) - mom n (iv (x + base x_1))) * (inverse x_1 i * mom m (iv (y + base i)))
      rw [sum_comm]
      --> ⊢ ∑ y_1 ∈ range nk, ∑ x_1 ∈ range nk, inverse x_1 y_1 * (rule n (x + base y_1) - mom n (iv (x + base y_1))) * mom m (iv (y + base x_1)) = …
      exact sum_congr rfl fun l _ => sum_congr rfl fun k _ => by
        --> l : ℕ;  x✝¹ : l ∈ range nk;  k : ℕ;  x✝ : k ∈ range nk
        --> ⊢ inverse k l * (rule n (x + base l) - mom n (iv (x + base l))) * mom m (iv (y + base k)) = (rule n (x + base l) - mom n (iv (x + base l))) * (inverse l k * mom m (iv (y + base k)))
        rw [show Numerics.inverse k l = Numerics.inverse l k by simp only [Numerics.inverse, mul_comm]]; /-> ⊢ inverse l k * … * mom m (iv (y + base k)) = … -/ ring
  have nn : ∀ k ∈ range nk, 0 ≤ heft k * |lv m y k| := fun k hk => mul_nonneg (heft_pos F hk).le (abs_nonneg _)
  have b : |∑ l ∈ range nk, (rule n (x + base l) - mom n (iv (x + base l))) * lv m y l| ≤ (∑ k ∈ range nk, miss n (cell x) k / heft k) * spread m U := by
    rw [sum_mul]
    --> ⊢ … ≤ ∑ i ∈ range nk, miss n (cell x) i / heft i * spread m U
    refine (abs_sum_le_sum_abs _ _).trans (sum_le_sum fun k hk => ?_)
    --> k : ℕ;  hk : k ∈ range nk
    --> ⊢ |(rule n (x + base k) - mom n (iv (x + base k))) * lv m y k| ≤ miss n (cell x) k / heft k * spread m U
    rw [abs_mul, div_mul_eq_mul_div, mul_div_assoc]
    --> ⊢ |rule n (x + base k) - mom n (iv (x + base k))| * |lv m y k| ≤ miss n (cell x) k * (spread m U / heft k)
    exact mul_le_mul (miss_le F n hx hk) ((le_div_iff₀' (heft_pos F hk)).2 ((single_le_sum nn hk).trans (lv_le F m hy))) (abs_nonneg _)
      ((abs_nonneg _).trans (miss_le F n hx hk))
  have b0 := F.2.2.2.1.2.2.1
  --> b0 : 0 < balance
  have s0 := (sum_nonneg nn).trans (lv_le F m hy)
  --> s0 : 0 ≤ spread m U
  have m0 := div_nonneg (miss_sum_nonneg F n hx) b0.le
  --> m0 : 0 ≤ (∑ k ∈ range nk, miss n (cell x) k / heft k) / balance
  rw [← div_mul_cancel₀ (∑ k ∈ range nk, miss n (cell x) k / heft k) b0.ne'] at b
  --> b : … ≤ … / balance * balance * spread m U
  rw [e, cost, if_pos rfl, own, test]
  --> ⊢ |er n x m y - ∑ l ∈ range nk, (rule n (x + base l) - mom n (iv (x + base l))) * lv m y l| ≤ (distance n (cell x) + (∑ k ∈ range nk, miss n (cell x) k / heft k) / balance) * (distance m U + balance * spread m U)
  refine (abs_sub _ _).trans ?_
  --> ⊢ |er n x m y| + |…| ≤ …
  linarith [er_le F n m hx.1 hy, mul_nonneg m0 (distance_nonneg m hy), mul_nonneg (distance_nonneg n hx.1) (mul_nonneg b0.le s0)]

end Hyp
end

/-! # Part F. The cubature's error on a product of three atoms -/
noncomputable section
open Real Filter Topology Numerics Finset
namespace Hyp

def T3 (l : ℕ) (a : ℝ) (m : ℕ) (b : ℝ) (n : ℕ) (c : ℝ) : ℝ := (∫ z, atom l a (sA z) * atom m b (sB z) * atom n c (sC z)) / c3 ^ 2

@[fun_prop] lemma atom_cont (m x) : Continuous (atom m x) := by unfold atom; /-> ⊢ Continuous fun s => s ^ m * rexp (-x * s) -/ fun_prop

lemma int_comp {T : E6 → E6} (h : MeasurePreserving T) {f : E6 → ℝ} (hf : Continuous f) : ∫ z, f z = ∫ z, f (T z) := by
  rw [← integral_map h.measurable.aemeasurable hf.aestronglyMeasurable, h.map_eq]

lemma mp_neg : MeasurePreserving fun z : E6 => (z.1, -z.2) :=
  (MeasurePreserving.id (volume : Measure Space)).prod (Measure.measurePreserving_neg (volume : Measure Space))

lemma T3_23 (l a m b n c) : T3 l a m b n c = T3 l a n c m b := by
  rw [T3, T3, int_comp (T := Prod.swap) Measure.measurePreserving_swap (by fun_prop)]
  --> ⊢ (∫ (z : E6), atom l a (sA (Prod.swap z)) * atom m b (sB (Prod.swap z)) * atom n c (sC (Prod.swap z))) / c3 ^ 2 = (∫ (z : E6), atom l a (sA z) * atom n c (sB z) * atom m b (sC z)) / c3 ^ 2
  congr 2; funext z; simp only [sA, sB, sC, Prod.swap, norm_sub_rev z.1]; /-> z : E6  ⊢ atom l a (‖z.2 - z.1‖ ^ 2) * atom m b (‖z.2‖ ^ 2) * atom n c (‖z.1‖ ^ 2) = atom l a (‖z.2 - z.1‖ ^ 2) * atom n c (‖z.1‖ ^ 2) * atom m b (‖z.2‖ ^ 2) -/ ring

lemma T3_12 (l a m b n c) : T3 l a m b n c = T3 m b l a n c := by
  rw [T3, T3, int_comp (T := fun z => (z.1 - z.2, -z.2)) (mp_neg.comp (measurePreserving_sub_prod volume volume)) (by fun_prop)]
  --> ⊢ (∫ (z : E6), atom l a (sA (z.1 - z.2, -z.2)) * atom m b (sB (z.1 - z.2, -z.2)) * atom n c (sC (z.1 - z.2, -z.2))) / c3 ^ 2 = (∫ (z : E6), atom m b (sA z) * atom l a (sB z) * atom n c (sC z)) / c3 ^ 2
  congr 2; funext z; simp only [sA, sB, sC, sub_neg_eq_add, sub_add_cancel, norm_neg]; /-> z : E6  ⊢ atom l a (‖z.1‖ ^ 2) * atom m b (‖z.1 - z.2‖ ^ 2) * atom n c (‖z.2‖ ^ 2) = atom m b (‖z.1 - z.2‖ ^ 2) * atom l a (‖z.1‖ ^ 2) * atom n c (‖z.2‖ ^ 2) -/ ring

lemma T3_shear (l a m) {b c : ℝ} (hb : 0 < b) (hc : 0 < c) : T3 l a m b 0 c =
    (∫ z : E6, atom l (a + series b c) (‖z.1‖ ^ 2) * atom 0 (b + c) (‖z.2‖ ^ 2) * (‖z.2 + (c / (b + c)) • z.1‖ ^ 2) ^ m) / c3 ^ 2 := by
  have hS : MeasurePreserving (fun z : E6 => (z.1, z.2 + (c / (b + c)) • z.1)) :=
    (MeasurePreserving.id (volume : Measure Space)).skew_product (g := fun x y : Space => y + (c / (b + c)) • x) (by fun_prop)
      (.of_forall fun x => (measurePreserving_add_right volume _).map_eq)
  rw [T3_23, T3_12, T3, int_comp hS (by fun_prop)]
  --> ⊢ (∫ (z : E6), atom 0 c (sA (z.1, z.2 + (c / (b + c)) • z.1)) * atom l a (sB (z.1, z.2 + (c / (b + c)) • z.1)) * atom m b (sC (z.1, z.2 + (c / (b + c)) • z.1))) / c3 ^ 2 = …
  congr 2; funext z
  --> z : E6
  --> ⊢ atom 0 c (sA (z.1, z.2 + (c / (b + c)) • z.1)) * atom l a (sB (z.1, z.2 + (c / (b + c)) • z.1)) * atom m b (sC (z.1, z.2 + (c / (b + c)) • z.1)) = atom l (a + series b c) (‖z.1‖ ^ 2) * atom 0 (b + c) (‖z.2‖ ^ 2) * (‖z.2 + (c / (b + c)) • z.1‖ ^ 2) ^ m
  have e : exp (-c * ‖z.1 - (z.2 + (c / (b + c)) • z.1)‖ ^ 2) * exp (-a * ‖z.1‖ ^ 2) * exp (-b * ‖z.2 + (c / (b + c)) • z.1‖ ^ 2) =
      exp (-(a + series b c) * ‖z.1‖ ^ 2) * exp (-(b + c) * ‖z.2‖ ^ 2) := by
    simp only [← exp_add]; congr 1
    --> ⊢ -c * … + -a * ‖z.1‖ ^ 2 + -b * ‖z.2 + (c / (b + c)) • z.1‖ ^ 2 = -(a + series b c) * ‖z.1‖ ^ 2 + -(b + c) * ‖z.2‖ ^ 2
    simp only [nsq, series]; simp; field_simp; ring
  simp only [sA, sB, sC, atom]
  --> ⊢ (‖z.1 - (z.2 + (c / (b + c)) • z.1)‖ ^ 2) ^ 0 * rexp (-c * ‖z.1 - (z.2 + (c / (b + c)) • z.1)‖ ^ 2) * ((‖z.1‖ ^ 2) ^ l * rexp (-a * ‖z.1‖ ^ 2)) * (… * rexp (-b * ‖z.2 + (c / (b + c)) • z.1‖ ^ 2)) = (‖z.1‖ ^ 2) ^ l * rexp (-(a + series b c) * ‖z.1‖ ^ 2) * ((‖z.2‖ ^ 2) ^ 0 * rexp (-(b + c) * ‖z.2‖ ^ 2)) * (‖z.2 + (c / (b + c)) • z.1‖ ^ 2) ^ m
  linear_combination (‖z.1‖ ^ 2) ^ l * (‖z.2 + (c / (b + c)) • z.1‖ ^ 2) ^ m * e

lemma int_two (l m) {a b : ℝ} (ha : 0 < a) (hb : 0 < b) :
    ∫ z : E6, atom l a (‖z.1‖ ^ 2) * atom m b (‖z.2‖ ^ 2) = c3 ^ 2 * (mom l (iv a) * mom m (iv b)) := by
  rw [Measure.volume_eq_prod, integral_prod_mul (fun v : Space => atom l a (‖v‖ ^ 2)) (fun v : Space => atom m b (‖v‖ ^ 2)),
    int_atom l ha, int_atom m hb]; /-> ⊢ c3 * mom l (iv a) * (c3 * mom m (iv b)) = c3 ^ 2 * (mom l (iv a) * mom m (iv b)) -/ ring

lemma T3_zero (l) {a b c : ℝ} (ha : 0 < a) (hb : 0 < b) (hc : 0 < c) : T3 l a 0 b 0 c = iv (b + c) ^ 3 * mom l (iv (a + series b c)) := by
  simp only [T3_shear l a 0 hb hc, pow_zero, mul_one]
  --> ⊢ (∫ (z : E6), atom l (a + series b c) (‖z.1‖ ^ 2) * atom 0 (b + c) (‖z.2‖ ^ 2)) / c3 ^ 2 = …
  rw [int_two _ _ (by unfold series; positivity) (add_pos hb hc), mul_div_cancel_left₀ _ (pow_pos c3_pos 2).ne', mul_comm]
  --> ⊢ mom 0 (iv (b + c)) * mom l (iv (a + series b c)) = iv (b + c) ^ 3 * mom l (iv (a + series b c))
  simp [mom]

lemma T3_one (l) {a b c : ℝ} (ha : 0 < a) (hb : 0 < b) (hc : 0 < c) : T3 l a 1 b 0 c =
    iv (b + c) ^ 3 * (1.5 / (b + c) * mom l (iv (a + series b c)) + (c / (b + c)) ^ 2 * mom (l + 1) (iv (a + series b c))) := by
  have hy : 0 < a + series b c := by unfold series; /-> ⊢ 0 < a + b * c / (b + c) -/ positivity
  have hs := add_pos hb hc
  --> hs : 0 < b + c
  rw [T3_shear l a 1 hb hc, div_eq_iff (pow_pos c3_pos 2).ne']
  --> ⊢ ∫ (z : E6), atom l (a + series b c) (‖z.1‖ ^ 2) * atom 0 (b + c) (‖z.2‖ ^ 2) * (‖z.2 + (c / (b + c)) • z.1‖ ^ 2) ^ 1 = … * c3 ^ 2
  generalize a + series b c = y, c / (b + c) = k at hy ⊢
  --> y k : ℝ;  hy : 0 < y
  --> ⊢ ∫ (z : E6), atom l y (‖z.1‖ ^ 2) * atom 0 (b + c) (‖z.2‖ ^ 2) * (‖z.2 + k • z.1‖ ^ 2) ^ 1 = iv (b + c) ^ 3 * (1.5 / (b + c) * mom l (iv y) + k ^ 2 * mom (l + 1) (iv y)) * c3 ^ 2
  generalize b + c = s at hs ⊢
  --> s : ℝ;  hs : 0 < s
  --> ⊢ ∫ (z : E6), atom l y (‖z.1‖ ^ 2) * atom 0 s (‖z.2‖ ^ 2) * (‖z.2 + k • z.1‖ ^ 2) ^ 1 = iv s ^ 3 * (1.5 / s * mom l (iv y) + k ^ 2 * mom (l + 1) (iv y)) * c3 ^ 2
  let f : E6 → ℝ := fun z => atom l y (‖z.1‖ ^ 2) * atom 0 s (‖z.2‖ ^ 2) * (‖z.2 + k • z.1‖ ^ 2) ^ 1
  have fc : Continuous f := by simp only [f]; /-> ⊢ Continuous fun z => atom l y (‖z.1‖ ^ 2) * atom 0 s (‖z.2‖ ^ 2) * (‖z.2 + k • z.1‖ ^ 2) ^ 1 -/ fun_prop
  have f0 : ∀ z, 0 ≤ f z := fun z => by simp only [f, atom]; /-> z : E6  ⊢ 0 ≤ (‖z.1‖ ^ 2) ^ l * rexp (-y * ‖z.1‖ ^ 2) * ((‖z.2‖ ^ 2) ^ 0 * rexp (-s * ‖z.2‖ ^ 2)) * (‖z.2 + k • z.1‖ ^ 2) ^ 1 -/ positivity
  have e : ∀ z : E6, f z + f (z.1, -z.2) =
      2 * (atom l y (‖z.1‖ ^ 2) * atom 1 s (‖z.2‖ ^ 2)) + 2 * k ^ 2 * (atom (l + 1) y (‖z.1‖ ^ 2) * atom 0 s (‖z.2‖ ^ 2)) := fun z => by
    --> z : E6
    --> ⊢ f z + f (z.1, -z.2) = 2 * (atom l y (‖z.1‖ ^ 2) * atom 1 s (‖z.2‖ ^ 2)) + 2 * k ^ 2 * (atom (l + 1) y (‖z.1‖ ^ 2) * atom 0 s (‖z.2‖ ^ 2))
    have : ‖z.2 + k • z.1‖ ^ 2 = 2 * ‖z.2‖ ^ 2 + 2 * k ^ 2 * ‖z.1‖ ^ 2 - ‖-z.2 + k • z.1‖ ^ 2 := by simp only [nsq]; simp; /-> ⊢ (z.2.ofLp 0 + k * z.1.ofLp 0) ^ 2 + (z.2.ofLp 1 + k * z.1.ofLp 1) ^ 2 + (z.2.ofLp 2 + k * z.1.ofLp 2) ^ 2 = 2 * (z.2.ofLp 0 ^ 2 + z.2.ofLp 1 ^ 2 + z.2.ofLp 2 ^ 2) + 2 * k ^ 2 * (z.1.ofLp 0 ^ 2 + z.1.ofLp 1 ^ 2 + z.1.ofLp 2 ^ 2) - ((-z.2.ofLp 0 + k * z.1.ofLp 0) ^ 2 + (-z.2.ofLp 1 + k * z.1.ofLp 1) ^ 2 + (-z.2.ofLp 2 + k * z.1.ofLp 2) ^ 2) -/ ring
    simp only [f, atom, norm_neg, this]; ring
  have i1 := (atom_int l hy).mul_prod (atom_int 1 hs)
  --> i1 : Integrable (fun z => atom l y (‖z.1‖ ^ 2) * atom 1 s (‖z.2‖ ^ 2)) (volume.prod volume)
  have i2 := (atom_int (l + 1) hy).mul_prod (atom_int 0 hs)
  --> i2 : Integrable (fun z => atom (l + 1) y (‖z.1‖ ^ 2) * atom 0 s (‖z.2‖ ^ 2)) (volume.prod volume)
  have fi : Integrable f := ((i1.const_mul 2).add (i2.const_mul (2 * k ^ 2))).mono' fc.aestronglyMeasurable (.of_forall fun z => by
    --> z : Space × Space
    --> ⊢ ‖f z‖ ≤ ((fun x => 2 * (atom l y (‖x.1‖ ^ 2) * atom 1 s (‖x.2‖ ^ 2))) + fun x => 2 * k ^ 2 * (atom (l + 1) y (‖x.1‖ ^ 2) * atom 0 s (‖x.2‖ ^ 2))) z
    rw [norm_of_nonneg (f0 z)]; /-> ⊢ f z ≤ ((fun x => 2 * (atom l y (‖x.1‖ ^ 2) * atom 1 s (‖x.2‖ ^ 2))) + fun x => 2 * k ^ 2 * (atom (l + 1) y (‖x.1‖ ^ 2) * atom 0 s (‖x.2‖ ^ 2))) z -/ exact le_of_le_of_eq (le_add_of_nonneg_right (f0 _)) (e z))
  have I := int_comb (E := E6) i1 i2 _ _ e
  --> I : ∫ (x : E6), f x + f (x.1, -x.2) = (2 * ∫ (x : E6), atom l y (‖x.1‖ ^ 2) * atom 1 s (‖x.2‖ ^ 2)) + 2 * k ^ 2 * ∫ (x : E6), atom (l + 1) y (‖x.1‖ ^ 2) * atom 0 s (‖x.2‖ ^ 2)
  rw [integral_add (g := fun z : E6 => f (z.1, -z.2)) fi (mp_neg.integrable_comp_of_integrable fi), ← int_comp mp_neg fc, int_two _ _ hy hs, int_two _ _ hy hs] at I
  --> I : (∫ (a : E6), f a) + ∫ (z : E6), f z = 2 * (c3 ^ 2 * (mom l (iv y) * mom 1 (iv s))) + 2 * k ^ 2 * (c3 ^ 2 * (mom (l + 1) (iv y) * mom 0 (iv s)))
  have v : iv s ^ 2 = 1 / s := by rw [iv, div_pow, sq_sqrt hs.le, one_pow]
  have m1 : mom 1 (iv s) = 1.5 / s * iv s ^ 3 := by rw [mom, rising_succ 0, pow_add, v]; simp; /-> ⊢ 3 / 2 * (s⁻¹ * iv s ^ 3) = 1.5 / s * iv s ^ 3 -/ ring
  rw [m1, show mom 0 (iv s) = iv s ^ 3 by simp [mom]] at I
  --> I : (∫ (a : E6), f a) + ∫ (z : E6), f z = 2 * (c3 ^ 2 * (mom l (iv y) * (1.5 / s * iv s ^ 3))) + 2 * k ^ 2 * (c3 ^ 2 * (mom (l + 1) (iv y) * iv s ^ 3))
  change ∫ z, f z = _
  --> ⊢ ∫ (z : E6), f z = iv s ^ 3 * (1.5 / s * mom l (iv y) + k ^ 2 * mom (l + 1) (iv y)) * c3 ^ 2
  linarith

lemma series_mono {b c b' c' : ℝ} (hb : 0 < b) (hc : 0 < c) (h1 : b ≤ b') (h2 : c ≤ c') : series b c ≤ series b' c' := by
  have e : ∀ b c : ℝ, 0 < b → 0 < c → series b c = (b⁻¹ + c⁻¹)⁻¹ := fun b c _ _ => by unfold series; field_simp; /-> hb : 0 < b✝;  hc : 0 < c✝;  h1 : b✝ ≤ b';  h2 : c✝ ≤ c'  ⊢ c + b = b + c -/ ring
  have hb' := hb.trans_le h1
  --> hb' : 0 < b'
  have hc' := hc.trans_le h2
  --> hc' : 0 < c'
  rw [e b c hb hc, e b' c' hb' hc']; /-> ⊢ (b⁻¹ + c⁻¹)⁻¹ ≤ (b'⁻¹ + c'⁻¹)⁻¹ -/ gcongr

/-- The error from projecting the first atom. -/
lemma project (F : Facts) (l) {m a b c} (hm : m < 2) (ha : Cov a) (hb : Cov b) (hc : Cov c) :
    |T3 l a m b 0 c - ∑ k ∈ range nk, co l a k * T3 0 (base k) m b 0 c| ≤ cost 0 l (cell a) * (tiny * side m (cell b) * shape (cell c)) := by
  obtain ⟨ib, J, hJ, eb⟩ := hb
  --> ib : In b (cell b);  J : ℕ;  hJ : J < used;  eb : cell b = low + J
  obtain ⟨ic, L, hL, ec⟩ := hc
  --> ic : In c (cell c);  L : ℕ;  hL : L < used;  ec : cell c = low + L
  obtain ⟨f1, f2, f3⟩ := F.2.2.2.1.2.2.2.2.2.2.2.2 J hJ L hL
  --> f1 : edge (seriesCell (low + J) (low + L)) ≤ series (edge (low + J)) (edge (low + L))
  --> f2 : series (edge (low + J + 1)) (edge (low + L + 1)) ≤ edge (seriesCell (low + J) (low + L) + 2)
  --> f3 : ∀ m < 2, across m (low + J) (low + L) ≤ tiny * side m (low + J) * shape (low + L)
  rw [← eb, ← ec] at f1 f2 f3
  --> f1 : edge (seriesCell (cell b) (cell c)) ≤ series (edge (cell b)) (edge (cell c))
  --> f2 : series (edge (cell b + 1)) (edge (cell c + 1)) ≤ edge (seriesCell (cell b) (cell c) + 2)
  --> f3 : ∀ m < 2, across m (cell b) (cell c) ≤ tiny * side m (cell b) * shape (cell c)
  have c0 := cost_nonneg F 0 l ha
  --> c0 : 0 ≤ cost 0 l (cell a)
  have d : ∀ n, |defect l a n (series b c)| ≤ cost 0 l (cell a) * test2 n (seriesCell (cell b) (cell c)) := fun n => by
    --> n : ℕ  ⊢ |defect l a n (series b c)| ≤ cost 0 l (cell a) * test2 n (seriesCell (cell b) (cell c))
    rcases in_two F (f1.trans (series_mono ib.1 ic.1 ib.2.1 ic.2.1)) ((series_mono ib.pos ic.pos ib.2.2 ic.2.2).trans f2) with h | h
    --> h : In (series b c) (seriesCell (cell b) (cell c))
    · exact (defect_le F l n ha h).trans (mul_le_mul_of_nonneg_left (le_max_left _ _) c0)
    --> h : In (series b c) (seriesCell (cell b) (cell c) + 1)
    · exact (defect_le F l n ha h).trans (mul_le_mul_of_nonneg_left (le_max_right _ _) c0)
  refine le_trans ?_ (mul_le_mul_of_nonneg_left (f3 m hm) c0)
  --> ⊢ … ≤ cost 0 l (cell a) * across m (cell b) (cell c)
  have b0 := ib.pos
  --> b0 : 0 < b
  have c0' := ic.pos
  --> c0' : 0 < c
  obtain ⟨b1, b2, -⟩ := ib
  --> b1 : 0 < edge (cell b);  b2 : edge (cell b) ≤ b
  obtain ⟨c1, c2, c3⟩ := ic
  --> c1 : 0 < edge (cell c);  c2 : edge (cell c) ≤ c;  c3 : c ≤ edge (cell c + 1)
  have s : ∀ {u v : ℝ}, |u| ≤ cost 0 l (cell a) * v → |iv (b + c) ^ 3 * u| ≤ cost 0 l (cell a) * (iv (edge (cell b) + edge (cell c)) ^ 3 * v) := fun h => by
    --> h : |u✝| ≤ cost 0 l (cell a) * v✝
    --> ⊢ |iv (b + c) ^ 3 * u✝| ≤ cost 0 l (cell a) * (iv (edge (cell b) + edge (cell c)) ^ 3 * v✝)
    rw [mul_left_comm, abs_mul, abs_of_pos (pow_pos (iv_pos (add_pos b0 c0')) 3)]
    --> ⊢ iv (b + c) ^ 3 * |u✝| ≤ iv (edge (cell b) + edge (cell c)) ^ 3 * (cost 0 l (cell a) * v✝)
    exact mul_le_mul (by unfold iv; gcongr) h (abs_nonneg _) (pow_pos (iv_pos (add_pos b1 c1)) 3).le
  interval_cases m
  --> hm : 0 < 2
  --> ⊢ |T3 l a 0 b 0 c - ∑ k ∈ range nk, co l a k * T3 0 (base k) 0 b 0 c| ≤ cost 0 l (cell a) * across 0 (cell b) (cell c)
  · refine le_trans (le_of_eq (congrArg _ ?_)) (s (d 0))
    --> ⊢ T3 l a 0 b 0 c - ∑ k ∈ range nk, co l a k * T3 0 (base k) 0 b 0 c = iv (b + c) ^ 3 * defect l a 0 (series b c)
    rw [T3_zero l ha.1.pos b0 c0', defect, mul_sub, mul_sum]; congr 1
    --> ⊢ … = ∑ i ∈ range nk, iv (b + c) ^ 3 * (co l a i * mom 0 (iv (base i + series b c)))
    exact sum_congr rfl fun k hk => by rw [T3_zero 0 (base_pos F hk) b0 c0']; /-> k : ℕ;  hk : k ∈ range nk  ⊢ co l a k * (iv (b + c) ^ 3 * mom 0 (iv (base k + series b c))) = iv (b + c) ^ 3 * (co l a k * mom 0 (iv (base k + series b c))) -/ ring
  --> hm : 1 < 2
  --> ⊢ |T3 l a 1 b 0 c - ∑ k ∈ range nk, co l a k * T3 0 (base k) 1 b 0 c| ≤ cost 0 l (cell a) * across 1 (cell b) (cell c)
  · rw [across, if_neg one_ne_zero]
    --> ⊢ … ≤ cost 0 l (cell a) * (iv (edge (cell b) + edge (cell c)) ^ 3 * (1.5 / (edge (cell b) + edge (cell c)) * test2 0 (seriesCell (cell b) (cell c)) + (edge (cell c + 1) / (edge (cell b) + edge (cell c))) ^ 2 * test2 1 (seriesCell (cell b) (cell c))))
    refine le_trans (le_of_eq (congrArg _ ?_)) (s (u := 1.5 / (b + c) * defect l a 0 (series b c) + (c / (b + c)) ^ 2 * defect l a 1 (series b c)) ?_)
    --> ⊢ … = iv (b + c) ^ 3 * (1.5 / (b + c) * defect l a 0 (series b c) + (c / (b + c)) ^ 2 * defect l a 1 (series b c))
    · simp only [T3_one l ha.1.pos b0 c0', defect, mul_sub, sub_add_sub_comm, mul_sum, ← sum_add_distrib]; congr 1
      --> ⊢ … = ∑ i ∈ range nk, iv (b + c) ^ 3 * (1.5 / (b + c) * (co l a i * mom 0 (iv (base i + series b c))) + (c / (b + c)) ^ 2 * (co l a i * mom 1 (iv (base i + series b c))))
      exact sum_congr rfl fun k hk => by rw [T3_one 0 (base_pos F hk) b0 c0']; /-> k : ℕ;  hk : k ∈ range nk  ⊢ co l a k * (iv (b + c) ^ 3 * (1.5 / (b + c) * mom 0 (iv (base k + series b c)) + (c / (b + c)) ^ 2 * mom (0 + 1) (iv (base k + series b c)))) = iv (b + c) ^ 3 * (1.5 / (b + c) * (co l a k * mom 0 (iv (base k + series b c))) + (c / (b + c)) ^ 2 * (co l a k * mom 1 (iv (base k + series b c)))) -/ ring
    --> ⊢ |1.5 / (b + c) * defect l a 0 (series b c) + (c / (b + c)) ^ 2 * defect l a 1 (series b c)| ≤ cost 0 l (cell a) * …
    · refine (abs_add_le _ _).trans ?_
      --> ⊢ |…| + |…| ≤ …
      rw [mul_add, mul_left_comm, mul_left_comm (cost _ _ _), abs_mul, abs_mul, abs_of_pos (show (0 : ℝ) < 1.5 / (b + c) by positivity), abs_sq]
      --> ⊢ 1.5 / (b + c) * |defect l a 0 (series b c)| + (c / (b + c)) ^ 2 * |defect l a 1 (series b c)| ≤ … * (cost 0 l (cell a) * …) + … * (cost 0 l (cell a) * …)
      have := c0'.trans_le c3
      --> this : 0 < edge (cell c + 1)
      exact add_le_add (mul_le_mul (by gcongr) (d 0) (abs_nonneg _) (by positivity)) (mul_le_mul (by gcongr) (d 1) (abs_nonneg _) (by positivity))

/-- The integral of a product of three combinations of the Gaussians. -/
def Tr (f g h : ℕ → ℝ) : ℝ := ∑ k ∈ range nk, f k * ∑ u ∈ range nk, g u * ∑ v ∈ range nk, h v * T3 0 (base k) 0 (base u) 0 (base v)

lemma Tr_12 (f g h) : Tr f g h = Tr g f h := by
  simp only [Tr, mul_sum]; rw [sum_comm]
  --> ⊢ ∑ y ∈ range nk, ∑ x ∈ range nk, ∑ i ∈ range nk, f x * (g y * (h i * T3 0 (base x) 0 (base y) 0 (base i))) = ∑ x ∈ range nk, ∑ x_1 ∈ range nk, ∑ i ∈ range nk, g x * (f x_1 * (h i * T3 0 (base x) 0 (base x_1) 0 (base i)))
  exact sum_congr rfl fun _ _ => sum_congr rfl fun _ _ => sum_congr rfl fun _ _ => by rw [T3_12]; /-> x✝⁵ : ℕ;  x✝⁴ : x✝⁵ ∈ range nk;  x✝³ : ℕ;  x✝² : x✝³ ∈ range nk;  x✝¹ : ℕ;  x✝ : x✝¹ ∈ range nk  ⊢ f x✝³ * (g x✝⁵ * (h x✝¹ * T3 0 (base x✝⁵) 0 (base x✝³) 0 (base x✝¹))) = g x✝⁵ * (f x✝³ * (h x✝¹ * T3 0 (base x✝⁵) 0 (base x✝³) 0 (base x✝¹))) -/ ring

lemma Tr_23 (f g h) : Tr f g h = Tr f h g := by
  simp only [Tr, mul_sum]
  --> ⊢ ∑ x ∈ range nk, ∑ x_1 ∈ range nk, ∑ i ∈ range nk, f x * (g x_1 * (h i * T3 0 (base x) 0 (base x_1) 0 (base i))) = ∑ x ∈ range nk, ∑ x_1 ∈ range nk, ∑ i ∈ range nk, f x * (h x_1 * (g i * T3 0 (base x) 0 (base x_1) 0 (base i)))
  refine sum_congr rfl fun _ _ => ?_
  --> x✝¹ : ℕ;  x✝ : x✝¹ ∈ range nk
  --> ⊢ ∑ x ∈ range nk, ∑ i ∈ range nk, f x✝¹ * (g x * (h i * T3 0 (base x✝¹) 0 (base x) 0 (base i))) = ∑ x ∈ range nk, ∑ i ∈ range nk, f x✝¹ * (h x * (g i * T3 0 (base x✝¹) 0 (base x) 0 (base i)))
  rw [sum_comm]
  --> ⊢ ∑ y ∈ range nk, ∑ x ∈ range nk, f x✝¹ * (g x * (h y * T3 0 (base x✝¹) 0 (base x) 0 (base y))) = …
  exact sum_congr rfl fun _ _ => sum_congr rfl fun _ _ => by rw [T3_23]; /-> x✝⁴ : x✝⁵ ∈ range nk;  x✝² : x✝³ ∈ range nk  ⊢ f x✝⁵ * (g x✝¹ * (h x✝³ * T3 0 (base x✝⁵) 0 (base x✝³) 0 (base x✝¹))) = f x✝⁵ * (h x✝³ * (g x✝¹ * T3 0 (base x✝⁵) 0 (base x✝³) 0 (base x✝¹))) -/ ring

def err3 (l : ℕ) (a : ℝ) (m : ℕ) (b : ℝ) (n : ℕ) (c : ℝ) : ℝ := tiny * (cost 0 l (cell a) * cost 1 m (cell b) * cost 1 n (cell c) +
  cost 1 l (cell a) * cost 0 m (cell b) * cost 1 n (cell c) + cost 1 l (cell a) * cost 1 m (cell b) * cost 0 n (cell c))

def Fine (l : ℕ) (a : ℝ) (m : ℕ) (b : ℝ) (n : ℕ) (c : ℝ) : Prop :=
  0 < T3 l a m b n c ∧ |T3 l a m b n c - Tr (co l a) (co m b) (co n c)| ≤ err3 l a m b n c

lemma Fine.s12 {l a m b n c} (h : Fine l a m b n c) : Fine m b l a n c := by
  rw [Fine, T3_12, Tr_12]; /-> ⊢ 0 < T3 l a m b n c ∧ |T3 l a m b n c - Tr (co l a) (co m b) (co n c)| ≤ err3 m b l a n c -/ exact ⟨h.1, h.2.trans_eq (by unfold err3; /-> ⊢ tiny * (cost 0 l (cell a) * cost 1 m (cell b) * cost 1 n (cell c) + cost 1 l (cell a) * cost 0 m (cell b) * cost 1 n (cell c) + cost 1 l (cell a) * cost 1 m (cell b) * cost 0 n (cell c)) = tiny * (cost 0 m (cell b) * cost 1 l (cell a) * cost 1 n (cell c) + cost 1 m (cell b) * cost 0 l (cell a) * cost 1 n (cell c) + cost 1 m (cell b) * cost 1 l (cell a) * cost 0 n (cell c)) -/ ring)⟩
lemma Fine.s23 {l a m b n c} (h : Fine l a m b n c) : Fine l a n c m b := by
  rw [Fine, T3_23, Tr_23]; /-> ⊢ 0 < T3 l a m b n c ∧ |T3 l a m b n c - Tr (co l a) (co m b) (co n c)| ≤ err3 l a n c m b -/ exact ⟨h.1, h.2.trans_eq (by unfold err3; /-> ⊢ tiny * (cost 0 l (cell a) * cost 1 m (cell b) * cost 1 n (cell c) + cost 1 l (cell a) * cost 0 m (cell b) * cost 1 n (cell c) + cost 1 l (cell a) * cost 1 m (cell b) * cost 0 n (cell c)) = tiny * (cost 0 l (cell a) * cost 1 n (cell c) * cost 1 m (cell b) + cost 1 l (cell a) * cost 0 n (cell c) * cost 1 m (cell b) + cost 1 l (cell a) * cost 1 n (cell c) * cost 0 m (cell b)) -/ ring)⟩

lemma fine_sorted (F : Facts) (l) {m a b c} (hm : m < 2) (ha : Cov a) (hb : Cov b) (hc : Cov c) : Fine l a m b 0 c := by
  constructor
  --> ⊢ 0 < T3 l a m b 0 c
  · have a0 := ha.1.pos; have b0 := hb.1.pos; have c0 := hc.1.pos
    --> a0 : 0 < a;  b0 : 0 < b;  c0 : 0 < c
    have hy : 0 < a + series b c := by unfold series; positivity
    have := mom_pos l hy; have := mom_pos (l + 1) hy; have := iv_pos (add_pos b0 c0)
    --> this✝¹ : 0 < mom l (iv (a + series b c));  this✝ : 0 < mom (l + 1) (iv (a + series b c))
    --> this : 0 < iv (b + c)
    interval_cases m
    --> hm : 0 < 2  ⊢ 0 < T3 l a 0 b 0 c
    · rw [T3_zero l a0 b0 c0]; /-> ⊢ 0 < iv (b + c) ^ 3 * mom l (iv (a + series b c)) -/ positivity
    --> hm : 1 < 2  ⊢ 0 < T3 l a 1 b 0 c
    · rw [T3_one l a0 b0 c0]; /-> ⊢ 0 < iv (b + c) ^ 3 * (1.5 / (b + c) * mom l (iv (a + series b c)) + (c / (b + c)) ^ 2 * mom (l + 1) (iv (a + series b c))) -/ positivity
  --> ⊢ |T3 l a m b 0 c - Tr (co l a) (co m b) (co 0 c)| ≤ err3 l a m b 0 c
  have t0 := F.2.2.2.1.2.2.2.1
  --> t0 : 0 ≤ tiny
  have lift : ∀ n {x}, Cov x → ∀ {f g : ℕ → ℝ} {C : ℝ}, 0 ≤ C → (∀ k ∈ range nk, |f k - g k| ≤ heft k * C) →
      |∑ k ∈ range nk, co n x k * f k - ∑ k ∈ range nk, co n x k * g k| ≤ cost 1 n (cell x) * C := by
    intro n x hx f g C C0 h
    --> n : ℕ;  x : ℝ;  hx : Cov x;  f g : ℕ → ℝ;  C : ℝ;  C0 : 0 ≤ C
    --> h : ∀ k ∈ range nk, |f k - g k| ≤ heft k * C
    refine le_trans ?_ (mul_le_mul_of_nonneg_right (co_le F n hx) C0)
    --> ⊢ |∑ k ∈ range nk, co n x k * f k - ∑ k ∈ range nk, co n x k * g k| ≤ (∑ k ∈ range nk, heft k * |co n x k|) * C
    rw [← sum_sub_distrib, sum_mul]
    --> ⊢ |∑ x_1 ∈ range nk, (co n x x_1 * f x_1 - co n x x_1 * g x_1)| ≤ ∑ i ∈ range nk, heft i * |co n x i| * C
    refine (abs_sum_le_sum_abs _ _).trans (sum_le_sum fun k hk => ?_)
    --> k : ℕ;  hk : k ∈ range nk  ⊢ |co n x k * f k - co n x k * g k| ≤ heft k * |co n x k| * C
    rw [← mul_sub, abs_mul]; /-> ⊢ |co n x k| * |f k - g k| ≤ heft k * |co n x k| * C -/ linarith [mul_le_mul_of_nonneg_left (h k hk) (abs_nonneg (co n x k))]
  have b0 := cost_nonneg F 0 m hb; have b1 := cost_nonneg F 1 m hb; have c0 := cost_nonneg F 0 0 hc
  --> b0 : 0 ≤ cost 0 m (cell b);  b1 : 0 ≤ cost 1 m (cell b);  c0 : 0 ≤ cost 0 0 (cell c)
  have s3 := fun k (hk : k ∈ range nk) => lift m hb (f := fun u => T3 0 (base k) 0 (base u) 0 c)
    (g := fun u => ∑ v ∈ range nk, co 0 c v * T3 0 (base k) 0 (base u) 0 (base v)) (C := cost 0 0 (cell c) * tiny * heft k)
    (by have := heft_pos F hk; positivity) fun u hu => by
      --> k : ℕ;  hk : k ∈ range nk;  u : ℕ;  hu : u ∈ range nk
      --> ⊢ |T3 0 (base k) 0 (base u) 0 c - ∑ v ∈ range nk, co 0 c v * T3 0 (base k) 0 (base u) 0 (base v)| ≤ heft u * (cost 0 0 (cell c) * tiny * heft k)
      have := project F 0 (m := 0) (by omega) hc (base_cov F hk) (base_cov F hu)
      --> this : |T3 0 c 0 (base k) 0 (base u) - ∑ k_1 ∈ range nk, co 0 c k_1 * T3 0 (base k_1) 0 (base k) 0 (base u)| ≤ cost 0 0 (cell c) * (tiny * side 0 (cell (base k)) * shape (cell (base u)))
      simp only [fun x => (T3_12 0 x 0 (base k) 0 (base u)).trans (T3_23 _ _ _ _ _ _)] at this
      --> this : |T3 0 (base k) 0 (base u) 0 c - ∑ x ∈ range nk, co 0 c x * T3 0 (base k) 0 (base u) 0 (base x)| ≤ …
      exact this.trans_eq (by simp only [side, heft, if_true]; /-> ⊢ cost 0 0 (cell c) * (tiny * shape (cell (base k)) * shape (cell (base u))) = shape (cell (base u)) * (cost 0 0 (cell c) * tiny * shape (cell (base k))) -/ ring)
  --> s3 : ∀ k ∈ range nk, |∑ k_1 ∈ range nk, co m b k_1 * T3 0 (base k) 0 (base k_1) 0 c - ∑ k_1 ∈ range nk, co m b k_1 * ∑ v ∈ range nk, co 0 c v * T3 0 (base k) 0 (base k_1) 0 (base v)| ≤ cost 1 m (cell b) * (cost 0 0 (cell c) * tiny * heft k)
  have s2 := lift l ha (f := fun k => T3 0 (base k) m b 0 c)
    (g := fun k => ∑ u ∈ range nk, co m b u * ∑ v ∈ range nk, co 0 c v * T3 0 (base k) 0 (base u) 0 (base v))
    (C := tiny * (cost 0 m (cell b) * cost 1 0 (cell c) + cost 1 m (cell b) * cost 0 0 (cell c)))
    (by have := cost_nonneg F 1 0 hc; positivity) fun k hk => by
      --> k : ℕ;  hk : k ∈ range nk
      --> ⊢ |T3 0 (base k) m b 0 c - ∑ u ∈ range nk, co m b u * ∑ v ∈ range nk, co 0 c v * T3 0 (base k) 0 (base u) 0 (base v)| ≤ heft k * (tiny * (cost 0 m (cell b) * cost 1 0 (cell c) + cost 1 m (cell b) * cost 0 0 (cell c)))
      have := project F m (m := 0) (by omega) hb (base_cov F hk) hc
      --> this : |T3 m b 0 (base k) 0 c - ∑ k_1 ∈ range nk, co m b k_1 * T3 0 (base k_1) 0 (base k) 0 c| ≤ cost 0 m (cell b) * (tiny * side 0 (cell (base k)) * shape (cell c))
      simp +singlePass only [fun n x => T3_12 n x 0 (base k) 0 c] at this
      --> this : |T3 0 (base k) m b 0 c - ∑ x ∈ range nk, co m b x * T3 0 (base k) 0 (base x) 0 c| ≤ …
      refine ((abs_sub_le _ _ _).trans (add_le_add this (s3 k hk))).trans ?_
      --> ⊢ cost 0 m (cell b) * (tiny * side 0 (cell (base k)) * shape (cell c)) + cost 1 m (cell b) * (cost 0 0 (cell c) * tiny * heft k) ≤ …
      rw [show side 0 (cell (base k)) = heft k from rfl]
      --> ⊢ cost 0 m (cell b) * (tiny * heft k * shape (cell c)) + … ≤ …
      linarith [mul_le_mul_of_nonneg_left (show shape (cell c) ≤ cost 1 0 (cell c) from le_max_left _ _) (mul_nonneg (mul_nonneg b0 t0) (heft_pos F hk).le)]
  --> s2 : |∑ k ∈ range nk, co l a k * T3 0 (base k) m b 0 c - ∑ k ∈ range nk, co l a k * ∑ u ∈ range nk, co m b u * ∑ v ∈ range nk, co 0 c v * T3 0 (base k) 0 (base u) 0 (base v)| ≤ cost 1 l (cell a) * (tiny * (cost 0 m (cell b) * cost 1 0 (cell c) + cost 1 m (cell b) * cost 0 0 (cell c)))
  refine ((abs_sub_le _ _ _).trans (add_le_add (project F l hm ha hb hc) s2)).trans ?_
  --> ⊢ cost 0 l (cell a) * (tiny * side m (cell b) * shape (cell c)) + cost 1 l (cell a) * (tiny * (cost 0 m (cell b) * cost 1 0 (cell c) + cost 1 m (cell b) * cost 0 0 (cell c))) ≤ err3 l a m b 0 c
  have : side m (cell b) * shape (cell c) ≤ cost 1 m (cell b) * cost 1 0 (cell c) :=
    mul_le_mul (le_max_left _ _) (le_max_left _ _) (abs_nonneg _) b1
  unfold err3
  --> ⊢ … ≤ tiny * (cost 0 l (cell a) * cost 1 m (cell b) * cost 1 0 (cell c) + cost 1 l (cell a) * cost 0 m (cell b) * cost 1 0 (cell c) + cost 1 l (cell a) * cost 1 m (cell b) * cost 0 0 (cell c))
  linarith [mul_le_mul_of_nonneg_left this (mul_nonneg (cost_nonneg F 0 l ha) t0)]

lemma fine (F : Facts) {l m n a b c} (h2 : l + m + n ≤ 2) (ha : Cov a) (hb : Cov b) (hc : Cov c) : Fine l a m b n c := by
  obtain ⟨rfl, h⟩ | ⟨rfl, h⟩ | ⟨rfl, h⟩ : (n = 0 ∧ m < 2) ∨ (l = 0 ∧ n < 2) ∨ (m = 0 ∧ l < 2) := by omega
  --> ⊢ Fine l a m b 0 c
  exacts [fine_sorted F l h ha hb hc, (fine_sorted F m h hb hc ha).s23.s12, (fine_sorted F n h hc ha hb).s12.s23]

def Wt (i j l : ℕ) : ℝ := Tr (Numerics.lift i) (Numerics.lift j) (Numerics.lift l)

/-- The cubature integrates `f` with an error of at most `ε`. -/
def Approx (f : ℝ → ℝ → ℝ → ℝ) (ε : ℝ) : Prop := (Integrable fun z => f (sA z) (sB z) (sC z)) ∧
  |(∫ z, f (sA z) (sB z) (sC z)) / c3 ^ 2 - ∑ i ∈ range ns, ∑ j ∈ range ns, ∑ l ∈ range ns, Wt i j l * f (pt i) (pt j) (pt l)| ≤ ε

lemma Fine.approx {l m n a b c} (h : Fine l a m b n c) : Approx (fun r s t => atom l a r * atom m b s * atom n c t) (err3 l a m b n c) := by
  refine ⟨.of_integral_ne_zero fun e => h.1.ne' (by rw [T3, e, zero_div]), le_trans (le_of_eq ?_) h.2⟩
  --> ⊢ |(∫ (z : E6), … (sA z) (sB z) (sC z)) / c3 ^ 2 - ∑ i ∈ range ns, ∑ j ∈ range ns, ∑ l_1 ∈ range ns, Wt i j l_1 * (fun r s t => atom l a r * atom m b s * atom n c t) (pt i) (pt j) (pt l_1)| = |T3 l a m b n c - Tr (co l a) (co m b) (co n c)|
  have e1 : ∀ n x g h, Tr (co n x) g h = ∑ i ∈ range ns, atom n x (pt i) * Tr (Numerics.lift i) g h := fun n x g h => by
    --> h✝ : Fine l a m b n✝ c;  x : ℝ;  g h : ℕ → ℝ
    --> ⊢ Tr (co n x) g h = ∑ i ∈ range ns, atom n x (pt i) * Tr (lift i) g h
    simp only [Tr, co, sum_mul, mul_assoc]; rw [sum_comm]; /-> ⊢ ∑ y ∈ range ns, ∑ x_1 ∈ range nk, atom n x (pt y) * (lift y x_1 * ∑ u ∈ range nk, g u * ∑ v ∈ range nk, h v * T3 0 (base x_1) 0 (base u) 0 (base v)) = ∑ i ∈ range ns, atom n x (pt i) * ∑ k ∈ range nk, lift i k * ∑ u ∈ range nk, g u * ∑ v ∈ range nk, h v * T3 0 (base k) 0 (base u) 0 (base v) -/ simp only [← mul_sum]
  have e2 : ∀ n x g h, Tr g (co n x) h = ∑ i ∈ range ns, atom n x (pt i) * Tr g (Numerics.lift i) h := fun n x g h => by
    --> h✝ : Fine l a m b n✝ c;  x : ℝ;  g h : ℕ → ℝ
    --> ⊢ Tr g (co n x) h = ∑ i ∈ range ns, atom n x (pt i) * Tr g (lift i) h
    rw [Tr_12, e1]; /-> ⊢ ∑ i ∈ range ns, atom n x (pt i) * Tr (lift i) g h = ∑ i ∈ range ns, atom n x (pt i) * Tr g (lift i) h -/ exact sum_congr rfl fun _ _ => by rw [Tr_12]
  have e3 : ∀ n x g h, Tr g h (co n x) = ∑ i ∈ range ns, atom n x (pt i) * Tr g h (Numerics.lift i) := fun n x g h => by
    --> h✝ : Fine l a m b n✝ c;  x : ℝ;  g h : ℕ → ℝ
    --> ⊢ Tr g h (co n x) = ∑ i ∈ range ns, atom n x (pt i) * Tr g h (lift i)
    rw [Tr_23, e2]; /-> ⊢ ∑ i ∈ range ns, atom n x (pt i) * Tr g (lift i) h = ∑ i ∈ range ns, atom n x (pt i) * Tr g h (lift i) -/ exact sum_congr rfl fun _ _ => by rw [Tr_23]
  congr 2
  --> ⊢ … = Tr (co l a) (co m b) (co n c)
  rw [e1]; simp only [e2]; simp only [e3, mul_sum, Wt]
  --> ⊢ ∑ x ∈ range ns, ∑ x_1 ∈ range ns, ∑ x_2 ∈ range ns, Tr (lift x) (lift x_1) (lift x_2) * (atom l a (pt x) * atom m b (pt x_1) * atom n c (pt x_2)) = ∑ x ∈ range ns, ∑ x_1 ∈ range ns, ∑ i ∈ range ns, atom l a (pt x) * (atom m b (pt x_1) * (atom n c (pt i) * Tr (lift x) (lift x_1) (lift i)))
  exact sum_congr rfl fun _ _ => sum_congr rfl fun _ _ => sum_congr rfl fun _ _ => by ring

lemma Approx.sum {α : Type} (S : Finset α) (c : α → ℝ) {f : α → ℝ → ℝ → ℝ → ℝ} {ε : α → ℝ} (h : ∀ i ∈ S, Approx (f i) (ε i)) :
    Approx (fun r s t => ∑ i ∈ S, c i * f i r s t) (∑ i ∈ S, |c i| * ε i) := by
  have I := fun i hi => (h i hi).1.const_mul (c i)
  --> I : ∀ i ∈ S, Integrable (fun x => c i * f i (sA x) (sB x) (sC x)) volume
  refine ⟨integrable_finsetSum _ I, ?_⟩
  --> ⊢ |(∫ (z : E6), … (sA z) (sB z) (sC z)) / c3 ^ 2 - ∑ i ∈ range ns, ∑ j ∈ range ns, ∑ l ∈ range ns, Wt i j l * (fun r s t => ∑ i ∈ S, c i * f i r s t) (pt i) (pt j) (pt l)| ≤ ∑ i ∈ S, |c i| * ε i
  simp only [integral_finsetSum _ I, mul_sum, sum_comm (s := range ns) (t := S), sum_div, ← sum_sub_distrib]
  --> ⊢ |∑ x ∈ S, ((∫ (a : E6), c x * f x (sA a) (sB a) (sC a)) / c3 ^ 2 - ∑ x_1 ∈ range ns, ∑ x_2 ∈ range ns, ∑ x_3 ∈ range ns, Wt x_1 x_2 x_3 * (c x * f x (pt x_1) (pt x_2) (pt x_3)))| ≤ ∑ i ∈ S, |c i| * ε i
  refine (abs_sum_le_sum_abs _ _).trans (sum_le_sum fun i hi => ?_)
  --> i : α;  hi : i ∈ S
  --> ⊢ |(∫ (a : E6), c i * f i (sA a) (sB a) (sC a)) / c3 ^ 2 - ∑ x ∈ range ns, ∑ x_1 ∈ range ns, ∑ x_2 ∈ range ns, Wt x x_1 x_2 * (c i * f i (pt x) (pt x_1) (pt x_2))| ≤ |c i| * ε i
  simp only [integral_const_mul, mul_left_comm _ (c i), ← mul_sum, mul_div_assoc, ← mul_sub, abs_mul]
  --> ⊢ |c i| * |(∫ (a : E6), f i (sA a) (sB a) (sC a)) / c3 ^ 2 - ∑ i_1 ∈ range ns, ∑ i_2 ∈ range ns, ∑ i_3 ∈ range ns, Wt i_1 i_2 i_3 * f i (pt i_1) (pt i_2) (pt i_3)| ≤ |c i| * ε i
  exact mul_le_mul_of_nonneg_left (h i hi).2 (abs_nonneg _)

lemma cube_eq (F : Facts) (i) {j l} (h : l ≤ j) : cube i j l = Wt i j l := by
  have e : ∀ {i j l}, j ≤ i → l ≤ j → cube3 i j l = Wt l j i := by
    intro i j l h1 h2
    --> h : l✝ ≤ j✝;  h1 : j ≤ i;  h2 : l ≤ j
    simp only [cube3, cube2, cube1, cube0, h1, h2, and_self, min_le_max, if_true, Wt, Tr]
    --> ⊢ ∑ x ∈ range nk, lift l x * ∑ x_1 ∈ range nk, lift j x_1 * ∑ x_2 ∈ range nk, lift i x_2 * iv (base x_2 * (base (max x_1 x) + base (min x_1 x)) + base (max x_1 x) * base (min x_1 x)) ^ 3 = ∑ k ∈ range nk, lift l k * ∑ u ∈ range nk, lift j u * ∑ v ∈ range nk, lift i v * T3 0 (base k) 0 (base u) 0 (base v)
    refine sum_congr rfl fun v hv => congrArg _ (sum_congr rfl fun u hu => congrArg _ (sum_congr rfl fun k hk => congrArg _ ?_))
    --> v : ℕ;  hv : v ∈ range nk;  u : ℕ;  hu : u ∈ range nk;  k : ℕ;  hk : k ∈ range nk
    --> ⊢ iv (base k * (base (max u v) + base (min u v)) + base (max u v) * base (min u v)) ^ 3 = T3 0 (base v) 0 (base u) 0 (base k)
    have a := base_pos F hv; have b := base_pos F hu; have c := base_pos F hk
    --> a : 0 < base v;  b : 0 < base u;  c : 0 < base k
    have : base k * (base (max u v) + base (min u v)) + base (max u v) * base (min u v) = (base u + base k) * (base v + series (base u) (base k)) := by
      unfold series
      --> ⊢ … = (base u + base k) * (base v + base u * base k / (base u + base k))
      rcases le_total u v with h | h <;> simp only [h, max_eq_right, min_eq_left, max_eq_left, min_eq_right] <;> field_simp <;> ring
    rw [this, T3_zero 0 a b c]
    --> ⊢ iv ((base u + base k) * (base v + series (base u) (base k))) ^ 3 = iv (base u + base k) ^ 3 * mom 0 (iv (base v + series (base u) (base k)))
    simp only [mom, iv, sqrt_mul (add_pos b c).le, rising_zero]; /-> ⊢ (1 / (√(base u + base k) * √(base v + series (base u) (base k)))) ^ 3 = (1 / √(base u + base k)) ^ 3 * (1 * (1 / √(base v + series (base u) (base k))) ^ (2 * 0 + 3)) -/ ring
  unfold cube; split_ifs with h1 h2
  --> h1 : j ≤ i  ⊢ cube3 i j l = Wt i j l
  · rw [e h1 h, Wt, Wt, Tr_12, Tr_23, Tr_12]
  --> h1 : ¬j ≤ i;  h2 : l ≤ i  ⊢ cube3 j i l = Wt i j l
  · rw [e (by omega) h2, Wt, Wt, Tr_12, Tr_23]
  --> h1 : ¬j ≤ i;  h2 : ¬l ≤ i  ⊢ cube3 j l i = Wt i j l
  · rw [e h (by omega), Wt, Wt, Tr_23]

end Hyp
end

/-! # Part G. The hypertriton's trial function and its residual -/
noncomputable section
open Real Filter Topology Numerics Finset
namespace Hyp

def psi (z : E6) : ℝ :=
  ∑ q ∈ range nb, ∑ r ∈ range nb, ∑ p ∈ range na, coef q r p * gauss (BT (node 0 p) (node 1 q) (node 1 r)) z

lemma node_pos (F : Facts) {e p : ℕ} (he : e < 2) (hp : p ∈ range (nn e)) : 0 < node e p := by
  rw [mem_range] at hp
  --> hp : p < nn e
  have := (cov_of F (F.2.2.2.2.1 e he p hp p hp 0 (by omega) 0 (by omega)).1).1.pos
  --> this : 0 < ax e 0 p + ax e 0 p
  simpa [ax] using this

lemma psi_pg (F : Facts) : PG psi :=
  PG.sum _ fun _ hq => PG.sum _ fun _ hr => PG.sum _ fun _ hp =>
    (PG.gauss (BT_symm _ _ _) (BT_coer (node_pos F (e := 0) (by omega) hp) (node_pos F (e := 1) (by omega) hq) (node_pos F (e := 1) (by omega) hr))).smul _

/-- Each Gaussian gives seven terms `t`. This is the kind of atom that the term has on axis `i`. -/
def kind (t i : ℕ) : ℕ := if t = i + 1 then 1 else if t = i + 4 then 2 else 0

/-- The term's factor, in `psi` (`f = 0`) or in its residual. -/
def fac (f t : ℕ) (a b c : ℝ) : ℝ := if f = 0 then (if t = 0 then 1 else 0) else
  if t = 0 then sigma a b c - E3 else if t = 1 then -velA a b c else if t = 2 then -velB a b c else if t = 3 then -velB a c b else
    if t = 4 then -66.92 else -depth

abbrev Ix := ℕ × ℕ × ℕ × ℕ
def terms : Finset Ix := range nb ×ˢ range nb ×ˢ range na ×ˢ range 7
def termC (f : ℕ) (i : Ix) : ℝ := coef i.1 i.2.1 i.2.2.1 * fac f i.2.2.2 (node 0 i.2.2.1) (node 1 i.1) (node 1 i.2.1)
def nodeAtom (e t p : ℕ) : ℝ → ℝ := atom (am t) (ax e t p)
def termF (i : Ix) (r s t : ℝ) : ℝ := nodeAtom 0 (kind i.2.2.2 0) i.2.2.1 r * nodeAtom 1 (kind i.2.2.2 1) i.1 s * nodeAtom 1 (kind i.2.2.2 2) i.2.1 t
def termS (x y z : ℕ) (i : Ix) : ℝ := share x 0 (kind i.2.2.2 0) i.2.2.1 * share y 1 (kind i.2.2.2 1) i.1 * share z 1 (kind i.2.2.2 2) i.2.1
def fn (f : ℕ) (r s t : ℝ) : ℝ := ∑ i ∈ terms, termC f i * termF i r s t

lemma mass_eq (f x y z) : massBoth f x y z = ∑ i ∈ terms, |termC f i| * termS x y z i := by
  simp only [terms, sum_product, massBoth]
  --> ⊢ (if f = 0 then massPsi x y z else massRes x y z) = ∑ x_1 ∈ range nb, ∑ x_2 ∈ range nb, ∑ x_3 ∈ range na, ∑ y_1 ∈ range 7, |termC f (x_1, x_2, x_3, y_1)| * termS x y z (x_1, x_2, x_3, y_1)
  split_ifs with h <;> refine sum_congr rfl fun q _ => sum_congr rfl fun r _ => sum_congr rfl fun p _ => ?_ <;>
    simp only [sum_range_succ, sum_range_zero, termC, termS, fac, kind, h, Nat.reduceAdd, Nat.reduceEqDiff, if_true, if_false, abs_mul, abs_neg,
      abs_one, abs_zero, abs_of_pos (show (0 : ℝ) < 66.92 by norm_num)] <;> ring

lemma approx_fn (F : Facts) (f g : ℕ) : Approx (fun r s t => fn f r s t * fn g r s t) (slack f g) := by
  have k3 : ∀ t i, kind t i < 3 := fun t i => by unfold kind; /-> t i : ℕ  ⊢ (if t = i + 1 then 1 else if t = i + 4 then 2 else 0) < 3 -/ split_ifs <;> omega
  have k1 : ∀ t, am (kind t 0) + am (kind t 1) + am (kind t 2) ≤ 1 := fun t => by
    --> t : ℕ  ⊢ am (kind t 0) + am (kind t 1) + am (kind t 2) ≤ 1
    have : ∀ i, am (kind t i) = if t = i + 1 then 1 else 0 := fun i => by unfold kind; /-> i : ℕ  ⊢ am (if t = i + 1 then 1 else if t = i + 4 then 2 else 0) = if t = i + 1 then 1 else 0 -/ split_ifs <;> rfl
    simp only [this]; /-> ⊢ (((if t = 0 + 1 then 1 else 0) + if t = 1 + 1 then 1 else 0) + if t = 2 + 1 then 1 else 0) ≤ 1 -/ split_ifs <;> omega
  have one : ∀ i ∈ terms, ∀ j ∈ terms, Approx (fun r s t => termF i r s t * termF j r s t)
      (tiny * (termS 0 1 1 i * termS 0 1 1 j + termS 1 0 1 i * termS 1 0 1 j + termS 1 1 0 i * termS 1 1 0 j)) := by
    rintro ⟨q, r, p, t⟩ hi ⟨q', r', p', t'⟩ hj
    --> q r p t : ℕ;  hi : (q, r, p, t) ∈ terms;  q' r' p' t' : ℕ;  hj : (q', r', p', t') ∈ terms
    --> ⊢ Approx (fun r_1 s t_1 => termF (q, r, p, t) r_1 s t_1 * termF (q', r', p', t') r_1 s t_1) (tiny * (termS 0 1 1 (q, r, p, t) * termS 0 1 1 (q', r', p', t') + termS 1 0 1 (q, r, p, t) * termS 1 0 1 (q', r', p', t') + termS 1 1 0 (q, r, p, t) * termS 1 1 0 (q', r', p', t')))
    simp only [terms, mem_product, mem_range] at hi hj
    --> hi : q < nb ∧ r < nb ∧ p < na ∧ t < 7;  hj : q' < nb ∧ r' < nb ∧ p' < na ∧ t' < 7
    obtain ⟨a1, a2⟩ := F.2.2.2.2.1 0 (by omega) p hi.2.2.1 p' hj.2.2.1 _ (k3 t 0) _ (k3 t' 0)
    --> a1 : covered (ax 0 (kind t 0) p + ax 0 (kind t' 0) p') = 1
    --> a2 : ∀ role < 2, pairCost role 0 (kind t 0) p (kind t' 0) p' ≤ share role 0 (kind t 0) p * share role 0 (kind t' 0) p'
    obtain ⟨b1, b2⟩ := F.2.2.2.2.1 1 (by omega) q hi.1 q' hj.1 _ (k3 t 1) _ (k3 t' 1)
    --> b1 : covered (ax 1 (kind t 1) q + ax 1 (kind t' 1) q') = 1
    --> b2 : ∀ role < 2, pairCost role 1 (kind t 1) q (kind t' 1) q' ≤ share role 1 (kind t 1) q * share role 1 (kind t' 1) q'
    obtain ⟨c1, c2⟩ := F.2.2.2.2.1 1 (by omega) r hi.2.1 r' hj.2.1 _ (k3 t 2) _ (k3 t' 2)
    --> c1 : covered (ax 1 (kind t 2) r + ax 1 (kind t' 2) r') = 1
    --> c2 : ∀ role < 2, pairCost role 1 (kind t 2) r (kind t' 2) r' ≤ share role 1 (kind t 2) r * share role 1 (kind t' 2) r'
    have A := (fine F (l := am (kind t 0) + am (kind t' 0)) (m := am (kind t 1) + am (kind t' 1)) (n := am (kind t 2) + am (kind t' 2))
      (by linarith [k1 t, k1 t']) (cov_of F a1) (cov_of F b1) (cov_of F c1)).approx
    have six : ∀ a b c d e f : ℝ, a * b * c * (d * e * f) = a * d * (b * e) * (c * f) := fun _ _ _ _ _ _ => by ring
    simp only [termF, termS, six, nodeAtom, atom_mul]
    have m := fun x hx y hy z hz => mul_le_mul (mul_le_mul (a2 x hx) (b2 y hy) (cost_nonneg F _ _ (cov_of F b1))
      (mul_nonneg (sqrt_nonneg _) (sqrt_nonneg _))) (c2 z hz) (cost_nonneg F _ _ (cov_of F c1))
      (mul_nonneg (mul_nonneg (sqrt_nonneg _) (sqrt_nonneg _)) (mul_nonneg (sqrt_nonneg _) (sqrt_nonneg _)))
    --> m : ∀ x < 2, ∀ y < 2, ∀ z < 2, pairCost x 0 (kind t 0) p (kind t' 0) p' * pairCost y 1 (kind t 1) q (kind t' 1) q' * pairCost z 1 (kind t 2) r (kind t' 2) r' ≤ share x 0 (kind t 0) p * share x 0 (kind t' 0) p' * (share y 1 (kind t 1) q * share y 1 (kind t' 1) q') * (share z 1 (kind t 2) r * share z 1 (kind t' 2) r')
    --> ⊢ (long)
    exact ⟨A.1, A.2.trans (mul_le_mul_of_nonneg_left (add_le_add (add_le_add (m 0 two_pos 1 one_lt_two 1 one_lt_two)
      (m 1 one_lt_two 0 two_pos 1 one_lt_two)) (m 1 one_lt_two 1 one_lt_two 0 two_pos)) F.2.2.2.1.2.2.2.1)⟩
  refine (congrArg₂ Approx ?_ ?_).mp (Approx.sum terms (termC f) fun i hi => Approx.sum terms (termC g) (one i hi))
  --> ⊢ (fun r s t => ∑ i ∈ terms, termC f i * ∑ i_1 ∈ terms, termC g i_1 * (termF i r s t * termF i_1 r s t)) = fun r s t => fn f r s t * fn g r s t
  · funext r s t
    --> r s t : ℝ  ⊢ … = fn f r s t * fn g r s t
    rw [fn, fn, sum_mul_sum]; simp only [mul_sum]
    --> ⊢ ∑ x ∈ terms, ∑ i ∈ terms, termC f x * (termC g i * (termF x r s t * termF i r s t)) = ∑ i ∈ terms, ∑ j ∈ terms, termC f i * termF i r s t * (termC g j * termF j r s t)
    exact sum_congr rfl fun _ _ => sum_congr rfl fun _ _ => by ring
  --> ⊢ ∑ i ∈ terms, |termC f i| * ∑ i_1 ∈ terms, |termC g i_1| * (tiny * (termS 0 1 1 i * termS 0 1 1 i_1 + termS 1 0 1 i * termS 1 0 1 i_1 + termS 1 1 0 i * termS 1 1 0 i_1)) = slack f g
  · simp only [slack, mass, Nat.reduceEqDiff, if_true, if_false, mass_eq, sum_mul_sum]
    --> ⊢ … = tiny * (∑ i ∈ terms, ∑ j ∈ terms, |termC f i| * termS 0 1 1 i * (|termC g j| * termS 0 1 1 j) + ∑ i ∈ terms, ∑ j ∈ terms, |termC f i| * termS 1 0 1 i * (|termC g j| * termS 1 0 1 j) + ∑ i ∈ terms, ∑ j ∈ terms, |termC f i| * termS 1 1 0 i * (|termC g j| * termS 1 1 0 j))
    simp only [← sum_add_distrib, mul_sum]
    --> ⊢ ∑ x ∈ terms, ∑ i ∈ terms, |termC f x| * (|termC g i| * (tiny * (termS 0 1 1 x * termS 0 1 1 i + termS 1 0 1 x * termS 1 0 1 i + termS 1 1 0 x * termS 1 1 0 i))) = ∑ x ∈ terms, ∑ i ∈ terms, tiny * (|termC f x| * termS 0 1 1 x * (|termC g i| * termS 0 1 1 i) + |termC f x| * termS 1 0 1 x * (|termC g i| * termS 1 0 1 i) + |termC f x| * termS 1 1 0 x * (|termC g i| * termS 1 1 0 i))
    exact sum_congr rfl fun _ _ => sum_congr rfl fun _ _ => by ring

lemma fn_zero (x y z) : fn 0 x y z = ∑ q ∈ range nb, ∑ r ∈ range nb, ∑ p ∈ range na,
    coef q r p * (exp (-node 0 p * x) * exp (-node 1 q * y) * exp (-node 1 r * z)) := by
  simp only [fn, terms, sum_product]
  --> ⊢ ∑ x_1 ∈ range nb, ∑ x_2 ∈ range nb, ∑ x_3 ∈ range na, ∑ y_1 ∈ range 7, termC 0 (x_1, x_2, x_3, y_1) * termF (x_1, x_2, x_3, y_1) x y z = …
  refine sum_congr rfl fun q _ => sum_congr rfl fun r _ => sum_congr rfl fun p _ => ?_
  --> q : ℕ;  x✝² : q ∈ range nb;  r : ℕ;  x✝¹ : r ∈ range nb;  p : ℕ;  x✝ : p ∈ range na
  --> ⊢ ∑ y_1 ∈ range 7, termC 0 (q, r, p, y_1) * termF (q, r, p, y_1) x y z = …
  simp only [sum_range_succ, sum_range_zero, termC, fac, termF, nodeAtom, kind, am, ax, atom, Nat.reduceAdd, Nat.reduceEqDiff, if_true, if_false]
  ring

lemma fn_one (x y z) : fn 1 x y z = ∑ q ∈ range nb, ∑ r ∈ range nb, ∑ p ∈ range na,
    coef q r p * (exp (-node 0 p * x) * exp (-node 1 q * y) * exp (-node 1 r * z)) *
      (sigma (node 0 p) (node 1 q) (node 1 r) - E3 - velA (node 0 p) (node 1 q) (node 1 r) * x - velB (node 0 p) (node 1 q) (node 1 r) * y -
        velB (node 0 p) (node 1 r) (node 1 q) * z - 66.92 * exp (-0.415 * x) - depth * exp (-wL * y) - depth * exp (-wL * z)) := by
  simp only [fn, terms, sum_product]
  --> ⊢ ∑ x_1 ∈ range nb, ∑ x_2 ∈ range nb, ∑ x_3 ∈ range na, ∑ y_1 ∈ range 7, termC 1 (x_1, x_2, x_3, y_1) * termF (x_1, x_2, x_3, y_1) x y z = …
  refine sum_congr rfl fun q _ => sum_congr rfl fun r _ => sum_congr rfl fun p _ => ?_
  --> q : ℕ;  x✝² : q ∈ range nb;  r : ℕ;  x✝¹ : r ∈ range nb;  p : ℕ;  x✝ : p ∈ range na
  --> ⊢ ∑ y_1 ∈ range 7, termC 1 (q, r, p, y_1) * termF (q, r, p, y_1) x y z = …
  simp only [sum_range_succ, sum_range_zero, termC, fac, termF, nodeAtom, kind, am, ax, atom, shift, Nat.reduceAdd, Nat.reduceEqDiff,
    if_true, if_false, neg_add, add_mul, exp_add]
  ring

lemma psi_eq (z) : psi z = fn 0 (sA z) (sB z) (sC z) := by simp only [psi, fn_zero, gaussT]

lemma residual (z : E6) : fn 1 (sA z) (sB z) (sC z) = lap kT dT psi z + (VT z - E3) * psi z := by
  have l := lap_sum kT dT (range nb ×ˢ range nb ×ˢ range na) (fun i => coef i.1 i.2.1 i.2.2)
    (fun i => gauss_smooth (BT (node 0 i.2.2) (node 1 i.1) (node 1 i.2.1))) z
  --> l : lap kT dT (fun x => ∑ j ∈ range nb ×ˢ range nb ×ˢ range na, coef j.1 j.2.1 j.2.2 * gauss (BT (node 0 j.2.2) (node 1 j.1) (node 1 j.2.1)) x) z = ∑ j ∈ range nb ×ˢ range nb ×ˢ range na, coef j.1 j.2.1 j.2.2 * lap kT dT (gauss (BT (node 0 j.2.2) (node 1 j.1) (node 1 j.2.1))) z
  simp only [sum_product] at l
  --> l : lap kT dT (fun x => ∑ x_1 ∈ range nb, ∑ x_2 ∈ range nb, ∑ x_3 ∈ range na, coef x_1 x_2 x_3 * gauss (BT (node 0 x_3) (node 1 x_1) (node 1 x_2)) x) z = ∑ x ∈ range nb, ∑ x_1 ∈ range nb, ∑ x_2 ∈ range na, coef x x_1 x_2 * lap kT dT (gauss (BT (node 0 x_2) (node 1 x) (node 1 x_1))) z
  rw [fn_one, show lap kT dT psi z = _ from l, psi]
  simp only [mul_sum, ← sum_add_distrib]
  refine sum_congr rfl fun q _ => sum_congr rfl fun r _ => sum_congr rfl fun p _ => ?_
  --> q : ℕ;  x✝² : q ∈ range nb;  r : ℕ;  x✝¹ : r ∈ range nb;  p : ℕ;  x✝ : p ∈ range na  ⊢ (long)
  simp only [lapT, gaussT, VT]
  ring

/-! These repeat the inner tables of `mismatch`. -/
def line (i q r t : ℕ) : ℝ := if r ≤ q then ∑ p ∈ range na, eA i t p * cA q r p else 0
def plane (i t r q : ℕ) : ℝ :=
  mix t (pt i) (node 1 q) (node 1 r) (line i (max q r) (min q r) 0) (line i (max q r) (min q r) 1) (line i (max q r) (min q r) 2)
def res1 (i j r : ℕ) : ℝ := ∑ q ∈ range nb, eB j q * plane i 1 r q + pt j * ∑ q ∈ range nb, eB j q * plane i 2 r q
def psi2 (i j l : ℕ) : ℝ := if j < l then 0 else ∑ r ∈ range nb, eB l r * ∑ q ∈ range nb, eB j q * plane i 0 r q
def value (i f j l : ℕ) : ℝ := if j < l then 0 else if f = 0 then psi2 i j l else
  ∑ r ∈ range nb, eB l r * res1 i j r + ∑ r ∈ range nb, eB j r * res1 i l r + (well j + well l) * psi2 i j l
def total (i f g : ℕ) : ℝ := ∑ j ∈ range ns, (2 * ∑ l ∈ range j, cube i j l * (value i f j l * value i g j l) + cube i j j * (value i f j j * value i g j j))

lemma mismatch_eq (i) : mismatch i = max (|total i 0 0 - claimed i 0| / lenient) (max |total i 0 1 - claimed i 1| |total i 1 1 - claimed i 2|) := rfl

lemma plane_eq (i t r q) : plane i t r q = ∑ p ∈ range na, mix t (pt i) (node 1 q) (node 1 r) (eA i 0 p) (eA i 1 p) (eA i 2 p) * coef q r p := by
  simp only [plane, line, min_le_max, if_true, mix, coef]
  split_ifs
  --> h✝ : t = 0
  --> ⊢ ∑ p ∈ range na, eA i 0 p * cA (max q r) (min q r) p = ∑ p ∈ range na, eA i 0 p * cA (max q r) (min q r) p
  · rfl
  --> h✝¹ : ¬t = 0;  h✝ : t = 1  ⊢ (long)
  all_goals
    simp only [mul_sum, ← sum_add_distrib, ← sum_sub_distrib, sum_div]
    exact sum_congr rfl fun _ _ => by ring

lemma value_eq (i) {f j l} (hf : f < 2) (h : l ≤ j) : value i f j l = fn f (pt i) (pt j) (pt l) := by
  have e : psi2 i j l = fn 0 (pt i) (pt j) (pt l) := by
    simp only [psi2, if_neg (not_lt.2 h), fn_zero, plane_eq, mul_sum]
    --> ⊢ ∑ x ∈ range nb, ∑ x_1 ∈ range nb, ∑ i_1 ∈ range na, eB l x * (eB j x_1 * (mix 0 (pt i) (node 1 x_1) (node 1 x) (eA i 0 i_1) (eA i 1 i_1) (eA i 2 i_1) * coef x_1 x i_1)) = ∑ q ∈ range nb, ∑ r ∈ range nb, ∑ p ∈ range na, coef q r p * (rexp (-node 0 p * pt i) * rexp (-node 1 q * pt j) * rexp (-node 1 r * pt l))
    rw [sum_comm]
    --> ⊢ ∑ y ∈ range nb, ∑ x ∈ range nb, ∑ i_1 ∈ range na, eB l x * (eB j y * (mix 0 (pt i) (node 1 y) (node 1 x) (eA i 0 i_1) (eA i 1 i_1) (eA i 2 i_1) * coef y x i_1)) = …
    exact sum_congr rfl fun q _ => sum_congr rfl fun r _ => sum_congr rfl fun p _ => by simp only [mix, eA, eB, if_true]; /-> q : ℕ;  x✝² : q ∈ range nb;  r : ℕ;  x✝¹ : r ∈ range nb;  p : ℕ;  x✝ : p ∈ range na  ⊢ rexp (-node 1 r * pt l) * (rexp (-node 1 q * pt j) * (rexp (-node 0 p * pt i) * 1 * coef q r p)) = … -/ ring
  rw [value, if_neg (not_lt.2 h), e]
  --> ⊢ (if f = 0 then fn 0 (pt i) (pt j) (pt l) else ∑ r ∈ range nb, eB l r * res1 i j r + ∑ r ∈ range nb, eB j r * res1 i l r + (well j + well l) * fn 0 (pt i) (pt j) (pt l)) = fn f (pt i) (pt j) (pt l)
  interval_cases f
  --> hf : 0 < 2  ⊢ (if 0 = 0 then fn 0 (pt i) (pt j) (pt l) else …) = fn 0 (pt i) (pt j) (pt l)
  · rfl
  --> hf : 1 < 2  ⊢ (if 1 = 0 then fn 0 (pt i) (pt j) (pt l) else …) = fn 1 (pt i) (pt j) (pt l)
  · simp only [one_ne_zero, if_false, fn_zero, fn_one, res1, plane_eq, mul_sum]
    conv_lhs => arg 1; arg 1; simp only [← sum_add_distrib, mul_sum]; rw [sum_comm]
    simp only [← sum_add_distrib, mul_sum]
    refine sum_congr rfl fun q _ => sum_congr rfl fun r _ => sum_congr rfl fun p _ => ?_
    --> q : ℕ;  x✝² : q ∈ range nb;  r : ℕ;  x✝¹ : r ∈ range nb;  p : ℕ;  x✝ : p ∈ range na  ⊢ (long)
    simp only [mix, eA, eB, Nat.reduceEqDiff, if_true, if_false, coef, max_comm r q, min_comm r q, Numerics.sigma, velA, velB, well]
    ring

lemma fn_comm {f} (hf : f < 2) (x y z) : fn f x y z = fn f x z y := by
  interval_cases f <;> simp only [fn_zero, fn_one] <;> rw [sum_comm] <;>
    refine sum_congr rfl fun q _ => sum_congr rfl fun r _ => sum_congr rfl fun p _ => ?_ <;>
    simp only [coef, max_comm r q, min_comm r q, Numerics.sigma, velA] <;> ring

lemma sum_symm (f : ℕ → ℕ → ℝ) (h : ∀ u v, f u v = f v u) (n : ℕ) :
    ∑ u ∈ range n, ∑ v ∈ range n, f u v = ∑ u ∈ range n, (2 * ∑ v ∈ range u, f u v + f u u) := by
  induction n with
  | zero => rfl
  | succ n ih => rw [sum_range_succ, sum_range_succ (fun u => 2 * _ + _), ← ih]; simp only [sum_range_succ, sum_add_distrib, h _ n]; ring

lemma integral_near (F : Facts) {f g o : ℕ} {k : ℝ} (hf : f < 2) (hg : g < 2) (h : ∀ i, |total i f g - claimed i o| ≤ k * mismatch i) :
    |(∫ z, fn f (sA z) (sB z) (sC z) * fn g (sA z) (sB z) (sC z)) / c3 ^ 2 - ∑ i ∈ range ns, claimed i o| ≤ slack f g + k * drift := by
  refine (abs_sub_le _ _ _).trans (add_le_add (approx_fn F f g).2 ?_)
  --> ⊢ |∑ i ∈ range ns, ∑ j ∈ range ns, ∑ l ∈ range ns, Wt i j l * (fun r s t => fn f r s t * fn g r s t) (pt i) (pt j) (pt l) - ∑ i ∈ range ns, claimed i o| ≤ k * drift
  rw [← sum_sub_distrib, drift, mul_sum]
  --> ⊢ |∑ x ∈ range ns, (∑ j ∈ range ns, ∑ l ∈ range ns, Wt x j l * … (pt x) (pt j) (pt l) - claimed x o)| ≤ ∑ i ∈ range ns, k * mismatch i
  refine (abs_sum_le_sum_abs _ _).trans (sum_le_sum fun i _ => le_trans (le_of_eq ?_) (h i))
  --> i : ℕ;  x✝ : i ∈ range ns
  --> ⊢ |∑ j ∈ range ns, ∑ l ∈ range ns, Wt i j l * … (pt i) (pt j) (pt l) - claimed i o| = |total i f g - claimed i o|
  congr 2
  --> ⊢ … = total i f g
  rw [sum_symm _ fun j l => by beta_reduce; /-> j l : ℕ  ⊢ Wt i j l * (fn f (pt i) (pt j) (pt l) * fn g (pt i) (pt j) (pt l)) = Wt i l j * (fn f (pt i) (pt l) (pt j) * fn g (pt i) (pt l) (pt j)) -/ rw [Wt, Wt, Tr_23, fn_comm hf, fn_comm hg]]
  --> ⊢ ∑ u ∈ range ns, (2 * ∑ v ∈ range u, Wt i u v * … (pt i) (pt u) (pt v) + Wt i u u * (fun r s t => fn f r s t * fn g r s t) (pt i) (pt u) (pt u)) = total i f g
  refine sum_congr rfl fun j _ => ?_
  --> j : ℕ;  x✝ : j ∈ range ns
  --> ⊢ 2 * ∑ v ∈ range j, Wt i j v * … (pt i) (pt j) (pt v) + Wt i j j * … (pt i) (pt j) (pt j) = 2 * ∑ l ∈ range j, cube i j l * (value i f j l * value i g j l) + cube i j j * (value i f j j * value i g j j)
  rw [cube_eq F i le_rfl, value_eq i hf le_rfl, value_eq i hg le_rfl]; congr 2
  --> ⊢ ∑ v ∈ range j, Wt i j v * (fun r s t => fn f r s t * fn g r s t) (pt i) (pt j) (pt v) = ∑ l ∈ range j, cube i j l * (value i f j l * value i g j l)
  refine sum_congr rfl fun l hl => ?_
  --> l : ℕ;  hl : l ∈ range j  ⊢ Wt i j l * … (pt i) (pt j) (pt l) = …
  have := (mem_range.1 hl).le
  --> this : l ≤ j
  rw [cube_eq F i this, value_eq i hf this, value_eq i hg this]

theorem hypertriton (F : Facts) : Bnd (kq kT dT) VT (E3 - below) ∧ ¬Bnd (kq kT dT) VT (E3 + above) := by
  obtain ⟨C, χ, hχ, g⟩ := gapT F
  --> C : ℝ;  χ : E6 → ℝ;  hχ : MemLp χ 2 volume
  --> g : ∀ (u : E6 → ℝ), ContDiff ℝ (↑⊤) u → HasCompactSupport u → Gap kT dT VT (rho 1) (lam 1 * C) χ u
  obtain ⟨f0, f1, f2, f3, f4, f5, -⟩ := F.2.2.2.2.2.1
  --> f0 : 0 < lenient;  f1 : 0 < below;  f2 : below < rho 1 - E3
  --> f3 : variance + (rho 1 - E3) * mean < below * (rho 1 - E3) * Numerics.norm;  f4 : 0 < above
  --> f5 : mean < above * Numerics.norm
  have pg := psi_pg F
  --> pg : PG psi
  have c2 := pow_pos c3_pos 2
  --> c2 : 0 < c3 ^ 2
  have n0 := abs_le.1 <| integral_near F (o := 0) (k := lenient) two_pos two_pos fun i =>
    (div_le_iff₀' f0).1 (by rw [mismatch_eq]; /-> i : ℕ  ⊢ |total i 0 0 - claimed i 0| / lenient ≤ max (|total i 0 0 - claimed i 0| / lenient) (max |total i 0 1 - claimed i 1| |total i 1 1 - claimed i 2|) -/ exact le_max_left _ _)
  --> n0 : -(slack 0 0 + lenient * drift) ≤ (∫ (z : E6), fn 0 (sA z) (sB z) (sC z) * fn 0 (sA z) (sB z) (sC z)) / c3 ^ 2 - ∑ i ∈ range ns, claimed i 0 ∧ (∫ (z : E6), fn 0 (sA z) (sB z) (sC z) * fn 0 (sA z) (sB z) (sC z)) / c3 ^ 2 - ∑ i ∈ range ns, claimed i 0 ≤ slack 0 0 + lenient * drift
  have n1 := (abs_sub_abs_le_abs_sub _ _).trans <| integral_near F (o := 1) (k := 1) two_pos one_lt_two fun i => by simp [mismatch_eq]
  --> n1 : |(∫ (z : E6), fn 0 (sA z) (sB z) (sC z) * fn 1 (sA z) (sB z) (sC z)) / c3 ^ 2| - |∑ i ∈ range ns, claimed i 1| ≤ slack 0 1 + 1 * drift
  have n2 := abs_le.1 <| integral_near F (o := 2) (k := 1) one_lt_two one_lt_two fun i => by simp [mismatch_eq]
  --> n2 : -(slack 1 1 + 1 * drift) ≤ (∫ (z : E6), fn 1 (sA z) (sB z) (sC z) * fn 1 (sA z) (sB z) (sC z)) / c3 ^ 2 - ∑ i ∈ range ns, claimed i 2 ∧ (∫ (z : E6), fn 1 (sA z) (sB z) (sC z) * fn 1 (sA z) (sB z) (sC z)) / c3 ^ 2 - ∑ i ∈ range ns, claimed i 2 ≤ slack 1 1 + 1 * drift
  refine temple (ε1 := c3 ^ 2 * mean) (ε2 := c3 ^ 2 * Numerics.variance) (N0 := c3 ^ 2 * Numerics.norm) potT hχ g pg.h1 (fun v => (pg.der v).h1) residual
    ?_ ?_ ?_ f1 f2 (by linarith [mul_lt_mul_of_pos_left f3 c2]) f4 (by linarith [mul_lt_mul_of_pos_left f5 c2])
  --> ⊢ |∫ (x : E6), psi x * fn 1 (sA x) (sB x) (sC x)| ≤ c3 ^ 2 * mean
  · rw [abs_div, abs_of_pos c2] at n1
    --> n1 : |∫ (z : E6), …| / c3 ^ 2 - |∑ i ∈ range ns, claimed i 1| ≤ slack 0 1 + 1 * drift
    rw [← div_le_iff₀' c2, mean]; simp only [psi_eq]; /-> ⊢ |∫ (x : E6), fn 0 (sA x) (sB x) (sC x) * fn 1 (sA x) (sB x) (sC x)| / c3 ^ 2 ≤ |∑ i ∈ range ns, claimed i 1| + drift + slack 0 1 -/ linarith
  --> ⊢ ∫ (x : E6), fn 1 (sA x) (sB x) (sC x) ^ 2 ≤ c3 ^ 2 * variance
  · rw [← div_le_iff₀' c2, Numerics.variance]; simp only [sq (fn _ _ _ _)]; /-> ⊢ (∫ (x : E6), fn 1 (sA x) (sB x) (sC x) * fn 1 (sA x) (sB x) (sC x)) / c3 ^ 2 ≤ ∑ i ∈ range ns, claimed i 2 + drift + slack 1 1 -/ linarith [n2.2]
  --> ⊢ c3 ^ 2 * Numerics.norm ≤ ∫ (x : E6), psi x ^ 2
  · rw [← le_div_iff₀' c2, Numerics.norm]; simp only [psi_eq, sq (fn _ _ _ _)]; /-> ⊢ ∑ i ∈ range ns, claimed i 0 - lenient * drift - slack 0 0 ≤ (∫ (x : E6), fn 0 (sA x) (sB x) (sC x) * fn 0 (sA x) (sB x) (sC x)) / c3 ^ 2 -/ linarith [n0.1]

theorem both (F : Facts) : Claim lower ∧ ¬Claim upper := by
  obtain ⟨-, -, -, -, -, -, f1, f2⟩ := F.2.2.2.2.2.1
  --> f1 : Numerics.lower ≤ E3 - below - (E2 + d2);  f2 : E3 + above - (E2 - d2) ≤ Numerics.upper
  exact ⟨claim_of (deuteron F).2 (hypertriton F).1 f1, not_claim_of (deuteron F).1 (hypertriton F).2 f2⟩

end Hyp
end

theorem main : Facts → Claim (-0.18727739126478395479542017324664751390772169236549565300106258986959) ∧ ¬Claim (-0.18727739126478395479542017324664751390772169236549565300106004255364) :=
  Hyp.both
```
